# BeBH₃⁺: inverse square: bounds proved in Lean

## Problem

I want rigorous lower and upper bounds on the electrons' inverse square distance from a nucleus in the ground state of the cluster BeBH₃⁺. That is the mean of Σ 1/rᵢ², where rᵢ is electron i's distance from the hydrogen nucleus at (-0.541, 0.087, 1.955), in bohr⁻². The Hamiltonian is the nonrelativistic Coulomb one, with fixed point nuclei, whose positions the Lean file below gives in bohr. If the lowest level is degenerate, I want the least value over its real wave functions.

## Result

The exact value is between 0 and 42.7047.

## The claim in Lean 4

```lean
import Mathlib

open MeasureTheory

abbrev Space := EuclideanSpace ℝ (Fin 3)

/-- `N` quantum particles: their masses, their potential energy, and a condition on their wave function. -/
structure Particles (N : ℕ) where
  mass : Fin N → ℝ
  potential : (Fin N → Space) → ℝ
  Allowed : ((Fin N → Space) → ℝ) → Prop

def Particles.IsState {N : ℕ} (S : Particles N) (ψ : (Fin N → Space) → ℝ) : Prop :=
  ContDiff ℝ (⊤ : ℕ∞) ψ ∧ HasCompactSupport ψ ∧ S.Allowed ψ ∧ ∫ x, ψ x ^ 2 = 1

noncomputable def kinetic {N : ℕ} (mass : Fin N → ℝ) (ψ : (Fin N → Space) → ℝ)
    (x : Fin N → Space) : ℝ :=
  ∑ i, ∑ k, fderiv ℝ ψ x (Pi.single i (EuclideanSpace.single k 1)) ^ 2 / (2 * mass i)

noncomputable def Particles.energy {N : ℕ} (S : Particles N) (ψ : (Fin N → Space) → ℝ) : ℝ :=
  ∫ x, (kinetic S.mass ψ x + S.potential x * ψ x ^ 2)

noncomputable def Particles.groundEnergy {N : ℕ} (S : Particles N) : ℝ :=
  sInf (S.energy '' {ψ | S.IsState ψ})

/-- The Pauli principle for electrons, of which the first `up` have spin up and the rest spin down. -/
def Pauli {N : ℕ} (up : ℕ) (ψ : (Fin N → Space) → ℝ) : Prop :=
  ∀ i j : Fin N, i ≠ j → (i.val < up ↔ j.val < up) → ∀ x, ψ (x ∘ Equiv.swap i j) = -ψ x

/-- The Coulomb energy of electrons at `x`, among nuclei given as (charge, position). -/
noncomputable def coulomb {N : ℕ} (nuclei : List (ℝ × Space)) (x : Fin N → Space) : ℝ :=
  ∑ i, ((∑ j ∈ Finset.Iio i, 1 / ‖x i - x j‖) - (nuclei.map fun n => n.1 / ‖x i - n.2‖).sum)

/-- The Coulomb repulsion of the nuclei, with each pair counted once. -/
noncomputable def nuclearRepulsion : List (ℝ × Space) → ℝ
  | [] => 0
  | n :: rest => (rest.map fun m => n.1 * m.1 / ‖n.2 - m.2‖).sum + nuclearRepulsion rest

/-- `N` electrons, `up` of them with spin up, among fixed nuclei. -/
noncomputable def molecule (N up : ℕ) (nuclei : List (ℝ × Space)) : Particles N where
  mass _ := 1
  potential x := coulomb nuclei x + nuclearRepulsion nuclei
  Allowed := Pauli up

/-- The same particles, with a further condition on their wave function. -/
def Particles.restrict {N : ℕ} (S : Particles N) (P : ((Fin N → Space) → ℝ) → Prop) : Particles N :=
  { S with Allowed := fun ψ => S.Allowed ψ ∧ P ψ }

/-- The same particles, with `V` added to their potential energy. -/
def Particles.perturb {N : ℕ} (S : Particles N) (V : (Fin N → Space) → ℝ) : Particles N :=
  { S with potential := fun x => S.potential x + V x }

/-- The energy levels, by the min-max principle. They are counted from 0, with multiplicity. -/
noncomputable def Particles.level {N : ℕ} (S : Particles N) (k : ℕ) : ℝ :=
  sInf {E | ∃ ψ : Fin (k + 1) → (Fin N → Space) → ℝ, ∀ c : Fin (k + 1) → ℝ, ∑ a, c a ^ 2 = 1 →
    S.IsState (∑ a, c a • ψ a) ∧ S.energy (∑ a, c a • ψ a) ≤ E}

noncomputable def mean {N : ℕ} (f ψ : (Fin N → Space) → ℝ) : ℝ :=
  ∫ x, f x * ψ x ^ 2

/-- The value of `A` in the ground state, or its least value if there are several: the lower limit of
`A ψ` as the energy of `ψ` tends to the lowest. -/
noncomputable def Particles.groundValue {N : ℕ} (S : Particles N) (A : ((Fin N → Space) → ℝ) → ℝ) : ℝ :=
  sSup {a | ∃ ε > 0, ∀ ψ, S.IsState ψ → S.energy ψ ≤ S.groundEnergy + ε → a ≤ A ψ}

noncomputable def nuclei : List (ℝ × Space) :=
  [(5, !₂[-0.135, -1.175, 0]), (4, !₂[0.226, 2.221, 0]), (1, !₂[-0.541, 0.087, -1.955]),
   (1, !₂[-0.541, 0.087, 1.955]), (1, !₂[0.852, -3.178, 0])]

noncomputable def quantity : ℝ :=
  (molecule 11 6 nuclei).groundValue (mean fun x => ∑ i, 1 / ‖x i - !₂[-0.541, 0.087, 1.955]‖ ^ 2)

def Claim (bound : ℝ) : Prop :=
  bound ≤ quantity
```

## Numerical facts

These assertions were checked in ball arithmetic. The proof assumes them, as the proposition `Facts` about exact real numbers, with their definitions in the namespace `Numerics`. A body of `...` stands for an array in the certificate.

```python
def cq(i:Nat)->Real: ...
def ch(i:Nat)->Real: ...
def aa(i:Nat)->Real: ...
def gl(i:Nat)->Real: ...
def ru(i:Nat)->Real: ...
def rl(i:Nat)->Real: ...
def par(i:Nat)->Real: ...
deg=40
dt=pi/3200000
e1=sum(abs(cq(n))*n for n in range(deg))*dt
e2=sum(abs(cq(n))*(real(n)*(real(n)+1)) for n in range(deg))*dt
e3=sum(abs(ch(n))*n for n in range(deg))*dt
e4=sum(abs(ch(n))*(real(n)*(real(n)+1)) for n in range(deg))*dt
def vv(s:Real)->Real:
    return (1-2*s)/(1+2*s)
def vb(r:Real)->Real:
    return r+r**2*(5/(2.362-r)+4/(2.993-r)+1/(3.91-r)+1/(4.052-r))
@table(3200000)
def tq(j:Nat)->Real:
    return sum(cq(n)*cos(n*(j*dt)) for n in range(deg))
@table(3200000)
def th(j:Nat)->Real:
    return sum(ch(n)*cos(n*(j*dt)) for n in range(deg))
@table(3200000)
def tp(j:Nat)->Real:
    return sum(cq(n)*(n*(sin(n*(j*dt))*sin(j*dt))) for n in range(deg))
def tj(j:Nat)->Real:
    return sum(ch(n)*(n*(sin(n*(j*dt))*sin(j*dt))) for n in range(deg))
def glo(j:Nat)->Real:
    return max(abs(tq(j))-e1,0)**2+par(0)
def gup(j:Nat)->Real:
    return (abs(tq(j))+e1)**2+par(0)-par(1)
def bup(j:Nat)->Real:
    return abs(2*th(j)-tq(j)*tp(j))+2*e3+abs(tq(j))*e2+e1*(abs(tp(j))+e2)
def ww(k:Nat)->Real:
    return par(3)+2*par(2)*aa(k)-aa(k)**2
assert 0<par(0) and 0<par(1) and par(2)**2+11*par(3)+12683*par(1)+0.001<42.7047
assert all(0<=aa(k) and 0<=ww(k) and (rl(k)==0 or cos(real(k)*200*dt)<=vv(rl(k)**2)) and (aa(k)==0 or ru(k)<2.3) and (2.3<=ru(k) or (0<=ru(k) and vv(ru(k)**2)<=cos((real(k)+1)*200*dt))) for k in range(16000))
assert all(2*aa(k)*aa(l)*(ru(k)+ru(l))<=gl(k)+gl(l) for k in range(16000) for l in range(16000))
assert all(gl(j//200)<=glo(j) and (ru(j//200)<2.3 or gup(j)<=0) and 1+bup(j)**2/(2*glo(j))+max(gup(j),0)*vb(ru(j//200))<=th(j)-e3-tj(j)-e4+rl(j//200)**2*ww(j//200) for j in range(3200000))
```

The certificate's arrays, by value or by size: cq: 40; ch: 40; aa: 16000; gl: 16000; ru: 16000; rl: 16000; par = [3e-06, 4.17914142819854e-06, 6.33264, 0.23143922305972867, 42.702364873990845].

## Proof

Comments that start with `-->` or `/->` are Lean's own output: what is new in the first goal and its hypotheses before the next tactic, apart from very long entries. In them, … is a subterm that hasn't changed since that goal or hypothesis was last shown.

```lean
set_option maxHeartbeats 1500000
noncomputable section
open Function Filter Topology
abbrev X := Fin 11 → Space
abbrev Y := Fin 10 → Space
def ins (i:Fin 11) (z:Space) (y:Y) : X := i.insertNth z y
lemma mp (i:Fin 11) : MeasurePreserving (MeasurableEquiv.piFinSuccAbove (fun _=>Space) i).symm ((volume:Measure Space).prod (volume:Measure Y)) volume := (volume_preserving_piFinSuccAbove (fun _=>Space) i).symm
lemma spl (i) (f:X→ℝ) : ∫ x,f x = ∫ p,f (ins i p.1 p.2) ∂(volume:Measure Space).prod volume := ((mp i).integral_comp' f).symm
lemma spi (i) (f:X→ℝ) : Integrable (fun p:Space×Y=>f (ins i p.1 p.2)) (volume.prod volume) ↔ Integrable f := (mp i).integrable_comp_emb (MeasurableEquiv.measurableEmbedding _)
lemma pr (i z) (k:Space→ℝ) (f:X→ℝ) : ∫ x:X,k (x i)*f (update x i z) = (∫ w,k w)*∫ y,f (ins i z y) := by
  rw [spl i,←integral_prod_mul]; /-> ⊢ ∫ (p : Space × Y), k (ins i p.1 p.2 i) * f (update (ins i p.1 p.2) i z) ∂volume.prod volume = ∫ (z_1 : Space × Y), k z_1.1 * f (ins i z z_1.2) ∂volume.prod volume -/ simp [ins]
lemma pri (i z) {k:Space→ℝ} (f:X→ℝ) (a:Integrable k) (b:Integrable fun y=>f (ins i z y)) : Integrable fun x:X=>k (x i)*f (update x i z) := by
  rw [←spi i]; /-> ⊢ Integrable (fun p => k (ins i p.1 p.2 i) * f (update (ins i p.1 p.2) i z)) (volume.prod volume) -/ simpa [ins] using a.mul_prod b
lemma loc0 (n:ℕ) (hn:n<3) : LocallyIntegrable (fun z:Space=>1/‖z‖^n) := by
  apply locallyIntegrable_of_norm_le_rpow (C:=1) (α:=n) (by simp) (by simpa using hn)
  · exact .of_forall fun x=>by simp
  · exact Measurable.aestronglyMeasurable (by fun_prop)
lemma loc (i) (c:X→Space) (hc:Continuous c) (h:∀z y,c (ins i z y)=c (ins i 0 y)) (n:ℕ) (hn:n<3) : LocallyIntegrable fun x:X=>1/‖x i-c x‖^n := by
  rw [locallyIntegrable_iff]; intro S hS
  --> S : Set X;  hS : IsCompact S  ⊢ IntegrableOn (fun x => 1 / ‖x i - c x‖ ^ n) S volume
  let k := ((fun x:X=>x i-c x) '' S).indicator fun z=>1/‖z‖^n
  let l := ((fun (x:X) j=>x (i.succAbove j)) '' S).indicator fun _=>(1:ℝ)
  have a := hS.image (f:=fun x:X=>x i-c x) (by fun_prop)
  --> a : IsCompact ((fun x => x i - c x) '' S)
  have b := hS.image (f:=fun (x:X) j=>x (i.succAbove j)) (by fun_prop)
  --> b : IsCompact ((fun x j => x (i.succAbove j)) '' S)
  have ki:Integrable k := ((loc0 n hn).integrableOn_isCompact a).integrable_indicator a.measurableSet
  have li:Integrable l := (continuous_const.continuousOn.integrableOn_compact b).integrable_indicator b.measurableSet
  have km:Measurable k := Measurable.indicator (by fun_prop) a.measurableSet
  have lm:Measurable l := Measurable.indicator (by fun_prop) b.measurableSet
  have im:Continuous (ins i 0) := by unfold ins; /-> ⊢ Continuous fun y => i.insertNth 0 y -/ fun_prop
  have u:Integrable (fun p:Space×Y=>k (p.1-c (ins i 0 p.2))*l p.2) (volume.prod volume) := by
    rw [integrable_prod_iff' (Measurable.aestronglyMeasurable (by fun_prop))]
    --> ⊢ (∀ᵐ (y : Y), Integrable (fun x => k ((x, y).1 - c (ins i 0 (x, y).2)) * l (x, y).2) volume) ∧ Integrable (fun y => ∫ (x : Space), ‖k ((x, y).1 - c (ins i 0 (x, y).2)) * l (x, y).2‖) volume
    refine ⟨.of_forall fun y=>(ki.comp_sub_right (c (ins i 0 y))).mul_const (l y),?_⟩
    --> ⊢ Integrable (fun y => ∫ (x : Space), ‖k ((x, y).1 - c (ins i 0 (x, y).2)) * l (x, y).2‖) volume
    simp only [norm_mul,integral_mul_const,integral_sub_right_eq_self (fun z=>‖k z‖)]
    --> ⊢ Integrable (fun y => (∫ (x : Space), ‖k x‖ ∂volume) * ‖l y‖) volume
    exact li.norm.const_mul _
  have v:Integrable fun x:X=>k (x i-c x)*l (fun j=>x (i.succAbove j)) := by
    rw [←spi i]; refine u.congr (.of_forall fun p=>?_); dsimp only; rw [h p.1]; /-> p : Space × Y  ⊢ k (p.1 - c (ins i 0 p.2)) * l p.2 = k (ins i p.1 p.2 i - c (ins i 0 p.2)) * l fun j => ins i p.1 p.2 (i.succAbove j) -/ simp [ins]
  refine v.integrableOn.congr_fun (fun x hx=>?_) hS.measurableSet
  --> x : X;  hx : x ∈ S  ⊢ (fun x => k (x i - c x) * l fun j => x (i.succAbove j)) x = 1 / ‖x i - c x‖ ^ n
  dsimp only [k,l]
  --> ⊢ (((fun x => x i - c x) '' S).indicator (fun z => 1 / ‖z‖ ^ n) (x i - c x) * ((fun x j => x (i.succAbove j)) '' S).indicator (fun x => 1) fun j => x (i.succAbove j)) = 1 / ‖x i - c x‖ ^ n
  rw [Set.indicator_of_mem (by exact ⟨x,hx,rfl⟩),Set.indicator_of_mem (by exact ⟨x,hx,rfl⟩),mul_one]
structure Te (f:X→ℝ):Prop where
  s:ContDiff ℝ (⊤:ℕ∞) f
  k:HasCompactSupport f
def bv (i:Fin 11) (k:Fin 3):X := Pi.single i (EuclideanSpace.single k 1)
def D (f:X→ℝ) (i:Fin 11) (k:Fin 3) (x:X) := fderiv ℝ f x (bv i k)
variable {f g:X→ℝ}
lemma Te.c (h:Te f):Continuous f := h.s.continuous
lemma Te.d (h:Te f):Differentiable ℝ f := h.s.differentiable (by simp)
lemma Dc (h:ContDiff ℝ (⊤:ℕ∞) f) (i k):Continuous (D f i k) := (h.continuous_fderiv (by simp)).clm_apply continuous_const
lemma zz {x} (h:x∉tsupport f):f x=0 ∧ ∀i k,D f i k x=0 := ⟨image_eq_zero_of_notMem_tsupport h,by simp [D,fderiv_of_notMem_tsupport ℝ h]⟩
lemma Te.cs (h:Te f) (z:∀x,f x=0→(∀i k,D f i k x=0)→ g x=0):HasCompactSupport g := .intro h.k fun x hx=>z x (zz hx).1 (zz hx).2
lemma Te.int (h:Te f) (c:Continuous g) (z:∀x,f x=0→(∀i k,D f i k x=0)→ g x=0):Integrable g := c.integrable_of_hasCompactSupport (h.cs z)
lemma Te.sing (h:Te f) (i p) (n:ℕ) (hn:n<3) (c:Continuous g) (z:∀x,f x=0→ g x=0):Integrable fun x=>1/‖x i-p‖^n*g x :=
  (loc i (fun _=>p) continuous_const (by simp) n hn).integrable_smul_right_of_hasCompactSupport c (h.cs fun x a _=>z x a)
lemma line (h:Differentiable ℝ f) (i k x):HasDerivAt (fun t:ℝ=>f (x+t•bv i k)) (D f i k x) 0 := (h x).hasFDerivAt.hasLineDerivAt _
lemma Dm (a:Differentiable ℝ f) (b:Differentiable ℝ g) (i k x):D (fun x=>f x*g x) i k x=f x*D g i k x+g x*D f i k x := by
  simp [D,fderiv_fun_mul (a x) (b x)]
def K (f:X→ℝ) (i:Fin 11) (x:X) := ∑k,D f i k x^2
lemma K0 (f i x):0≤K f i x := by unfold K; /-> ⊢ 0 ≤ ∑ k, D f i k x ^ 2 -/ positivity
lemma Te.ki (h:Te f) (i):Integrable (K f i) := h.int (by have:=Dc h.s; unfold K; fun_prop) (by simp_all [K])
lemma Te.ni (h:Te f):Integrable fun x=>f x^2 := h.int (h.c.pow 2) (fun x a _=>by simp [a])
lemma Te.ri (h:Te f) (i p) (n:ℕ) (hn:n<3):Integrable fun x=>1/‖x i-p‖^n*f x^2 := h.sing i p n hn (h.c.pow 2) (by simp)
def HI (f:X→ℝ) (a:ℝ) := Integrable f ∧ ∫x,f x=a
lemma hi (h:Integrable f):HI f (∫x,f x) := ⟨h,rfl⟩
lemma HI.add {a b} (h:HI f a) (k:HI g b):HI (fun x=>f x+g x) (a+b) := ⟨h.1.add k.1,by rw [integral_add h.1 k.1,h.2,k.2]⟩
lemma HI.sub {a b} (h:HI f a) (k:HI g b):HI (fun x=>f x-g x) (a-b) := ⟨h.1.sub k.1,by rw [integral_sub h.1 k.1,h.2,k.2]⟩
lemma HI.mul {a} (h:HI f a) (c:ℝ):HI (fun x=>c*f x) (c*a) := ⟨h.1.const_mul c,by rw [integral_const_mul,h.2]⟩
lemma his {ι} (s:Finset ι) {f:ι→X→ℝ} {a:ι→ℝ} (h:∀i,HI (f i) (a i)):HI (fun x=>∑i∈s,f i x) (∑i∈s,a i) := …  -- left out, as it's much like another proof
lemma HI.le {a b} (h:HI f a) (k:HI g b) (l:∀x,f x≤g x):a≤b := h.2 ▸ k.2 ▸ integral_mono h.1 k.1 l
lemma HI.eq {a} (h:HI f a) (l:∀x,f x=g x):HI g a := funext l ▸ h
lemma hi0:HI (fun _=>0) 0 := by simp [HI]
lemma ibp (h:Te f) (i k):HI (D f i k) 0 := by
  have a:Integrable (D f i k) := h.int (Dc h.s i k) (by simp_all)
  refine ⟨a,?_⟩
  --> ⊢ ∫ (x : X), D f i k x = 0
  have := integral_mul_fderiv_eq_neg_fderiv_mul_of_integrable (μ:=volume) (f:=fun _:X=>(1:ℝ)) (g:=f) (v:=bv i k) (by simp) (a.const_mul 1) ((h.int h.c (fun _ a _=>a)).const_mul 1) (by simp) (by intros; /-> x✝ : X;  a✝ : x✝ ∈ tsupport fun x => 1  ⊢ DifferentiableAt ℝ f x✝ -/ exact h.d _)
  --> this : ∫ (x : X), 1 * (fderiv ℝ f x) (bv i k) = -∫ (x : X), (fderiv ℝ (fun x => 1) x) (bv i k) * f x
  simpa [D] using this
lemma ns (z:Space):‖z‖^2=∑k,z k^2 := by simp [EuclideanSpace.norm_sq_eq]
@[fun_prop] lemma sc (i:Fin 11) (p:Space):ContDiff ℝ (⊤:ℕ∞) fun x:X=>‖x i-p‖^2 := ContDiff.norm_sq ℝ (by fun_prop)
lemma ls (i j k) (p:Space) (x:X):HasDerivAt (fun t:ℝ=>‖(x+t•bv i k) j-p‖^2) (if j=i then 2*(x i-p) k else 0) 0 := by
  refine (((((hasDerivAt_id' (0:ℝ)).smul_const (bv i k j)).const_add (x j)).sub_const p).norm_sq).congr_deriv ?_
  --> ⊢ 2 * inner ℝ (x j + 0 • bv i k j - p) (1 • bv i k j) = if j = i then 2 * (x i - p).ofLp k else 0
  by_cases h:j=i <;> simp [bv,h,EuclideanSpace.inner_single_right]
def Rr (f:X→ℝ) (i:Fin 11) (p:Space) (x:X) := ∑k,(x i-p) k*D f i k x
lemma rad (h:Te f) (i p) (u v:ℝ→ℝ) (s:ContDiff ℝ (⊤:ℕ∞) fun x:X=>u (‖x i-p‖^2)) (d:∀s,0≤ s→HasDerivAt u (v s) s):HI (fun x=>2*u (‖x i-p‖^2)*f x*Rr f i p x+(3*u (‖x i-p‖^2)+2*‖x i-p‖^2*v (‖x i-p‖^2))*f x^2) 0 := by
  have t (k:Fin 3):Te fun x=>u (‖x i-p‖^2)*(x i-p) k*f x*f x := ⟨((s.mul (by fun_prop)).mul h.s).mul h.s,h.k.mul_left⟩
  have e (k x):D (fun x=>u (‖x i-p‖^2)*(x i-p) k*f x*f x) i k x=2*u (‖x i-p‖^2)*f x*((x i-p) k*D f i k x)+(u (‖x i-p‖^2)+2*(x i-p) k^2*v (‖x i-p‖^2))*f x^2 := by
    have l:HasDerivAt (fun t:ℝ=>((x+t•bv i k) i-p) k) 1 0 := by simp [bv]; /-> ⊢ HasDerivAt (HAdd.hAdd ((x i).ofLp k)) 1 0 -/ exact (hasDerivAt_id' (0:ℝ)).const_add _
    refine ((line (t k).d i k x).unique (((((d _ (sq_nonneg ‖(x+(0:ℝ)•bv i k) i-p‖)).comp 0 (ls i i k p x)).mul l).mul (line h.d i k x)).mul (line h.d i k x))).trans ?_
    simp; /-> ⊢ ((v (‖x i - p‖ ^ 2) * (2 * ((x i).ofLp k - p.ofLp k)) * ((x i).ofLp k - p.ofLp k) + u (‖x i - p‖ ^ 2)) * f x + u (‖x i - p‖ ^ 2) * ((x i).ofLp k - p.ofLp k) * D f i k x) * f x + u (‖x i - p‖ ^ 2) * ((x i).ofLp k - p.ofLp k) * f x * D f i k x = 2 * u (‖x i - p‖ ^ 2) * f x * (((x i).ofLp k - p.ofLp k) * D f i k x) + (u (‖x i - p‖ ^ 2) + 2 * ((x i).ofLp k - p.ofLp k) ^ 2 * v (‖x i - p‖ ^ 2)) * f x ^ 2 -/ ring
  have a:=his .univ fun k=>ibp (t k) i k
  --> a : HI (fun x => ∑ i_1, D (fun x => u (‖x i - p‖ ^ 2) * (x i - p).ofLp i_1 * f x * f x) i i_1 x) (∑ i, 0)
  rw [Finset.sum_const_zero] at a
  --> a : HI (fun x => ∑ i_1, D (fun x => u (‖x i - p‖ ^ 2) * (x i - p).ofLp i_1 * f x * f x) i i_1 x) 0
  refine a.eq fun x=>?_
  --> x : X  ⊢ ∑ i_1, D (fun x => u (‖x i - p‖ ^ 2) * (x i - p).ofLp i_1 * f x * f x) i i_1 x = …
  simp only [e]; simp only [Rr,ns,Fin.sum_univ_three]; ring
lemma ane (i) (c:X→Space) (hc:Continuous c) (h:∀z y,c (ins i z y)=c (ins i 0 y)):∀ᵐx:X,x i≠c x := by
  have m:MeasurableSet {x:X|x i=c x} := (isClosed_eq (by fun_prop) hc).measurableSet
  simp only [ae_iff,not_not]
  --> ⊢ volume {a | a i = c a} = 0
  rw [←(mp i).measure_preimage m.nullMeasurableSet,Measure.prod_apply_symm ((mp i).measurable m)]
  --> ⊢ ∫⁻ (y : Fin 10 → Space), volume ((fun x => (x, y)) ⁻¹' ⇑(MeasurableEquiv.piFinSuccAbove (fun x => Space) i).symm ⁻¹' {x | x i = c x}) = 0
  change ∫⁻y,volume {z|ins i z y i=c (ins i z y)}=0
  have e (y):{z|ins i z y i=c (ins i z y)}={c (ins i 0 y)} := by ext z; rw [Set.mem_setOf,h z]; /-> z : Space  ⊢ ins i z y i = c (ins i 0 y) ↔ z ∈ {c (ins i 0 y)} -/ simp [ins]
  simp [e]
lemma rad2 (h:Te f) (i p) (u v:ℝ→ℝ) (s:ContDiff ℝ (⊤:ℕ∞) fun x:X=>u (‖x i-p‖^2)) (c:Continuous fun x:X=>v (‖x i-p‖^2)) (d:∀s,0≤ s→HasDerivAt u (v s) s):HI (fun x=>1/‖x i-p‖^2*(2*u (‖x i-p‖^2)*f x*Rr f i p x+(u (‖x i-p‖^2)+2*‖x i-p‖^2*v (‖x i-p‖^2))*f x^2)) 0 := by
  let S (x:X):=‖x i-p‖^2
  let U (x:X):=u (S x)
  let V (x:X):=v (S x)
  have cS:Continuous S:=(sc i p).continuous
  have cU:Continuous U:=s.continuous
  have cV:Continuous V:=c
  have cf:=h.c
  --> cf : Continuous f
  have cd:=Dc h.s
  --> cd : ∀ (i : Fin 11) (k : Fin 3), Continuous (D f i k)
  have cR:Continuous (Rr f i p):=by unfold Rr; /-> ⊢ Continuous fun x => ∑ k, (x i - p).ofLp k * D f i k x -/ fun_prop
  have a:=h.sing (g:=fun x=>2*U x*f x*Rr f i p x+(3*U x+2*S x*V x)*f x^2) i p 2 (by simp) (by fun_prop) (by intro x h; /-> x : X;  h : f x = 0  ⊢ 2 * U x * f x * Rr f i p x + (3 * U x + 2 * S x * V x) * f x ^ 2 = 0 -/ simp [h])
  --> a : Integrable (fun x => 1 / ‖x i - p‖ ^ 2 * (2 * U x * f x * Rr f i p x + (3 * U x + 2 * S x * V x) * f x ^ 2)) volume
  have b:=h.sing (g:=fun x=>2*U x*f x^2) i p 2 (by simp) (by fun_prop) (by intro x h; /-> x : X;  h : f x = 0  ⊢ 2 * U x * f x ^ 2 = 0 -/ simp [h])
  --> b : Integrable (fun x => 1 / ‖x i - p‖ ^ 2 * (2 * U x * f x ^ 2)) volume
  let t (n:ℕ) (x):=S x/(S x+1/(n+1))
  have L (m:ℕ) {g:X→ℝ} (hg:Integrable g):(∀n,Integrable fun x=>t n x^m*g x) ∧ Tendsto (fun n=>∫x,t n x^m*g x) atTop (𝓝 (∫x,g x)) := by
    have me (n):AEStronglyMeasurable (fun x=>t n x^m*g x) volume := (Measurable.aestronglyMeasurable (f:=fun x=>t n x^m) (by dsimp only [t]; fun_prop)).mul hg.1
    have bd (n):∀ᵐx,‖t n x^m*g x‖≤‖g x‖ := .of_forall fun x=>by
      --> n : ℕ;  x : X  ⊢ ‖t n x ^ m * g x‖ ≤ ‖g x‖
      have z:0≤t n x:=by dsimp [t,S]; /-> ⊢ 0 ≤ ‖x i - p‖ ^ 2 / (‖x i - p‖ ^ 2 + 1 / (↑n + 1)) -/ positivity
      rw [norm_mul,norm_pow,Real.norm_of_nonneg z]
      --> ⊢ t n x ^ m * ‖g x‖ ≤ ‖g x‖
      exact mul_le_of_le_one_left (norm_nonneg _) (pow_le_one₀ z (div_le_one_of_le₀ (le_add_of_nonneg_right (by positivity)) (by dsimp [S]; /-> ⊢ 0 ≤ ‖x i - p‖ ^ 2 + 1 / (↑n + 1) -/ positivity)))
    refine ⟨fun n=>hg.mono (me n) (bd n),tendsto_integral_of_dominated_convergence _ me hg.norm bd ?_⟩
    --> ⊢ ∀ᵐ (a : X), Tendsto (fun n => t n a ^ m * g a) atTop (𝓝 (g a))
    filter_upwards [ane i (fun _=>p) continuous_const (by simp)] with x hx
    --> x : X;  hx : x i ≠ p  ⊢ Tendsto (fun n => t n x ^ m * g x) atTop (𝓝 (g x))
    have z:S x≠0:=by simpa [S,sub_eq_zero] using hx
    simpa [t,z] using (((tendsto_const_nhds (x:=S x)).div (tendsto_one_div_add_atTop_nhds_zero_nat.const_add (S x)) (by simpa using z)).pow m).mul_const (g x)
  have z:=tendsto_nhds_unique ((L 1 a).2.sub (L 2 b).2) ((tendsto_const_nhds (x:=(0:ℝ))).congr fun n=>by
    --> n : ℕ
    --> ⊢ 0 = (∫ (x : X), t n x ^ 1 * (1 / ‖x i - p‖ ^ 2 * (2 * U x * f x * Rr f i p x + (3 * U x + 2 * S x * V x) * f x ^ 2))) - ∫ (x : X), t n x ^ 2 * (1 / ‖x i - p‖ ^ 2 * (2 * U x * f x ^ 2))
    have r:=rad h i p (fun s=>u s/(s+1/(n+1))) (fun s=>(v s*(s+1/(n+1))-u s*1)/(s+1/(n+1))^2) (s.div ((sc i p).add contDiff_const) (fun x=>by positivity)) (fun s hs=>(d s hs).div ((hasDerivAt_id' s).add_const _) (by positivity))
    --> r : HI (fun x => 2 * (u (‖x i - p‖ ^ 2) / (‖x i - p‖ ^ 2 + 1 / (↑n + 1))) * f x * Rr f i p x + (3 * (u (‖x i - p‖ ^ 2) / (‖x i - p‖ ^ 2 + 1 / (↑n + 1))) + 2 * ‖x i - p‖ ^ 2 * ((v (‖x i - p‖ ^ 2) * (‖x i - p‖ ^ 2 + 1 / (↑n + 1)) - u (‖x i - p‖ ^ 2) * 1) / (‖x i - p‖ ^ 2 + 1 / (↑n + 1)) ^ 2)) * f x ^ 2) 0
    refine r.2.symm.trans (((hi ((L 1 a).1 n)).sub (hi ((L 2 b).1 n))).2.symm.trans (integral_congr_ae ?_)).symm
    --> ⊢ (fun x => … - …) =ᵐ[volume] fun x => 2 * (u (‖x i - p‖ ^ 2) / (‖x i - p‖ ^ 2 + 1 / (↑n + 1))) * f x * Rr f i p x + (3 * (u (‖x i - p‖ ^ 2) / (‖x i - p‖ ^ 2 + 1 / (↑n + 1))) + 2 * ‖x i - p‖ ^ 2 * ((v (‖x i - p‖ ^ 2) * (‖x i - p‖ ^ 2 + 1 / (↑n + 1)) - u (‖x i - p‖ ^ 2) * 1) / (‖x i - p‖ ^ 2 + 1 / (↑n + 1)) ^ 2)) * f x ^ 2
    filter_upwards [ane i (fun _=>p) continuous_const (by simp)] with x hx
    --> x : X;  hx : x i ≠ p  ⊢ (long)
    have z:‖x i-p‖≠0:=by simpa [sub_eq_zero] using hx
    dsimp only [t,U,V,S]; field_simp; ring)
  --> z : (∫ (x : X), 1 / ‖x i - p‖ ^ 2 * (2 * U x * f x * Rr f i p x + (3 * U x + 2 * S x * V x) * f x ^ 2)) - ∫ (x : X), 1 / ‖x i - p‖ ^ 2 * (2 * U x * f x ^ 2) = 0
  have r:=(hi a).sub (hi b)
  --> r : HI (fun x => 1 / ‖x i - p‖ ^ 2 * (2 * U x * f x * Rr f i p x + (3 * U x + 2 * S x * V x) * f x ^ 2) - 1 / ‖x i - p‖ ^ 2 * (2 * U x * f x ^ 2)) ((∫ (x : X), 1 / ‖x i - p‖ ^ 2 * (2 * U x * f x * Rr f i p x + (3 * U x + 2 * S x * V x) * f x ^ 2)) - ∫ (x : X), 1 / ‖x i - p‖ ^ 2 * (2 * U x * f x ^ 2))
  rw [z] at r
  --> r : HI (fun x => 1 / ‖x i - p‖ ^ 2 * (2 * U x * f x * Rr f i p x + (3 * U x + 2 * S x * V x) * f x ^ 2) - 1 / ‖x i - p‖ ^ 2 * (2 * U x * f x ^ 2)) 0
  exact r.eq fun x=>by dsimp only [U,V,S]; /-> x : X  ⊢ 1 / ‖x i - p‖ ^ 2 * (… + (3 * u (‖x i - p‖ ^ 2) + …) * f x ^ 2) - 1 / ‖x i - p‖ ^ 2 * (2 * u (‖x i - p‖ ^ 2) * f x ^ 2) = 1 / ‖x i - p‖ ^ 2 * (2 * u (‖x i - p‖ ^ 2) * f x * Rr f i p x + (u (‖x i - p‖ ^ 2) + 2 * ‖x i - p‖ ^ 2 * v (‖x i - p‖ ^ 2)) * f x ^ 2) -/ ring
lemma sqr (f i p x) (G b:ℝ) (h:0<G):0≤G/2*K f i x+1/‖x i-p‖^2*(b*f x*Rr f i p x+b^2/(2*G)*f x^2) := by
  have:=K0 f i x
  --> this : 0 ≤ K f i x
  by_cases z:‖x i-p‖=0
  --> z : ‖x i - p‖ = 0
  · rw [z]; norm_num; /-> ⊢ 0 ≤ G / 2 * K f i x -/ positivity
  --> z : ¬‖x i - p‖ = 0
  have e (t:ℝ):0≤K f i x+2*t*Rr f i p x+t^2*‖x i-p‖^2 := by
    have:0≤∑k,(D f i k x+t*(x i-p) k)^2:=by positivity
    simp only [K,Rr,ns,Fin.sum_univ_three] at *; linarith
  refine (mul_nonneg (half_pos h).le (e (b*f x/G/‖x i-p‖^2))).trans_eq ?_
  --> ⊢ G / 2 * (K f i x + 2 * (b * f x / G / ‖x i - p‖ ^ 2) * Rr f i p x + (b * f x / G / ‖x i - p‖ ^ 2) ^ 2 * ‖x i - p‖ ^ 2) = …
  field_simp; /-> ⊢ G * (G * K f i x * ‖x i - p‖ ^ 2 + 2 * b * f x * Rr f i p x) + b ^ 2 * f x ^ 2 = G ^ 2 * K f i x * ‖x i - p‖ ^ 2 + b * f x * (G * 2 * Rr f i p x + b * f x) -/ ring
lemma hardy (h:Te f) (i p):∫x,1/‖x i-p‖^1*f x^2 ≤ 1/48*(∫x,K f i x)+48*∫x,f x^2 := by
  have r:=rad2 h i p (fun _=>1) (fun _=>0) contDiff_const continuous_const (fun s _=>hasDerivAt_const _ _)
  --> r : HI (fun x => 1 / ‖x i - p‖ ^ 2 * (2 * 1 * f x * Rr f i p x + (1 + 2 * ‖x i - p‖ ^ 2 * 0) * f x ^ 2)) 0
  have:=(hi (h.ri i p 1 (by simp))).le ((((hi (h.ki i)).mul (1/48)).add ((hi h.ni).mul 48)).add (r.mul (1/96))) fun x=>by
    --> x : X
    --> ⊢ 1 / ‖x i - p‖ ^ 1 * f x ^ 2 ≤ 1 / 48 * K f i x + 48 * f x ^ 2 + 1 / 96 * (1 / ‖x i - p‖ ^ 2 * (2 * 1 * f x * Rr f i p x + (1 + 2 * ‖x i - p‖ ^ 2 * 0) * f x ^ 2))
    have a:=sqr f i p x 4 2 (by simp)
    --> a : 0 ≤ 4 / 2 * K f i x + 1 / ‖x i - p‖ ^ 2 * (2 * f x * Rr f i p x + 2 ^ 2 / (2 * 4) * f x ^ 2)
    have b:=sq_nonneg ((1/‖x i-p‖-96)*f x)
    --> b : 0 ≤ ((1 / ‖x i - p‖ - 96) * f x) ^ 2
    linear_combination a/96+b/192
  --> this : ∫ (x : X), 1 / ‖x i - p‖ ^ 1 * f x ^ 2 ≤ ((1 / 48 * ∫ (x : X), K f i x) + 48 * ∫ (x : X), f x ^ 2) + 1 / 96 * 0
  linarith
def At (z:Space):ℝ := (nuclei.map fun n=>n.1/‖z-n.2‖).sum
lemma At0 (z):0≤At z := by simp [At,nuclei]; positivity
lemma att (h:Te f) (i):∃a,HI (fun x=>At (x i)*f x^2) a ∧ a≤(∫x,K f i x)/4+576*∫x,f x^2 := by
  have r (p):=hi (h.ri i p 1 (by simp))
  --> r : ∀ (p : Space), HI (fun x => 1 / ‖x i - p‖ ^ 1 * f x ^ 2) (∫ (x : X), 1 / ‖x i - p‖ ^ 1 * f x ^ 2)
  refine ⟨_,((((((r !₂[-0.135,-1.175,0]).mul 5).add ((r !₂[0.226,2.221,0]).mul 4)).add (r !₂[-0.541,0.087,-1.955])).add (r !₂[-0.541,0.087,1.955])).add (r !₂[0.852,-3.178,0])).eq fun x=>by simp [At,nuclei]; ring,?_⟩
  --> ⊢ ((((5 * ∫ (x : X), 1 / ‖x i - !₂[-0.135, -1.175, 0]‖ ^ 1 * f x ^ 2) + 4 * ∫ (x : X), 1 / ‖x i - !₂[0.226, 2.221, 0]‖ ^ 1 * f x ^ 2) + ∫ (x : X), 1 / ‖x i - !₂[-0.541, 87e-3, -1.955]‖ ^ 1 * f x ^ 2) + ∫ (x : X), 1 / ‖x i - !₂[-0.541, 87e-3, 1.955]‖ ^ 1 * f x ^ 2) + ∫ (x : X), 1 / ‖x i - !₂[0.852, -3.178, 0]‖ ^ 1 * f x ^ 2 ≤ …
  grw [hardy h,hardy h,hardy h,hardy h,hardy h]; /-> ⊢ 5 * ((1 / 48 * ∫ (x : X), K f i x) + 48 * ∫ (x : X), f x ^ 2) + 4 * ((1 / 48 * ∫ (x : X), K f i x) + 48 * ∫ (x : X), f x ^ 2) + ((1 / 48 * ∫ (x : X), K f i x) + 48 * ∫ (x : X), f x ^ 2) + ((1 / 48 * ∫ (x : X), K f i x) + 48 * ∫ (x : X), f x ^ 2) + ((1 / 48 * ∫ (x : X), K f i x) + 48 * ∫ (x : X), f x ^ 2) ≤ … -/ linarith
lemma Te.ai (h:Te f) (i):Integrable fun x=>At (x i)*f x^2 := (att h i).choose_spec.1.1
lemma Te.ab (h:Te f) (i):∫x,At (x i)*f x^2≤(∫x,K f i x)/4+576*∫x,f x^2 := by obtain ⟨a,b,c⟩:=att h i; /-> a : ℝ;  b : HI (fun x => At (x i) * f x ^ 2) a;  c : a ≤ (∫ (x : X), K f i x) / 4 + 576 * ∫ (x : X), f x ^ 2 -/ rwa [b.2]
lemma ind {i j:Fin 11} (h:j≠i) (z y):ins i z y j=ins i 0 y j := by obtain ⟨k,rfl⟩:=Fin.exists_succAbove_eq h; /-> k : Fin 10;  h : i.succAbove k ≠ i  ⊢ ins i z y (i.succAbove k) = ins i 0 y (i.succAbove k) -/ simp [ins]
lemma Te.pi (h:Te f) (i j):Integrable fun x=>1/‖x i-x j‖*f x^2 := by
  by_cases e:j=i
  --> e : j = i
  · simp [e]
  --> e : ¬j = i
  simpa using (loc i (fun x=>x j) (by fun_prop) (ind e) 1 (by simp)).integrable_smul_right_of_hasCompactSupport (h.c.pow 2) (h.cs (by simp_all))
def Re (i:Fin 11) (x:X):ℝ := ∑j,1/‖x i-x j‖
lemma Re0 (i x):0≤Re i x:=by unfold Re; /-> ⊢ 0 ≤ ∑ j, 1 / ‖x i - x j‖ -/ positivity
lemma Te.re (h:Te f) (i):Integrable fun x=>Re i x*f x^2 := by simpa only [Re,Finset.sum_mul] using (his .univ fun j=>hi (h.pi i j)).1
def Mo:=molecule 11 6 nuclei
def cc:=nuclearRepulsion nuclei-Mo.groundEnergy
def VV (x:X):=∑i,(Re i x/2-At (x i))
lemma cou (x:X):coulomb nuclei x=VV x := by
  have e (i j:Fin 11):1/‖x i-x j‖=(if j< i then 1/‖x i-x j‖ else 0)+(if i<j then 1/‖x j-x i‖ else 0) := by
    rcases lt_trichotomy i j with h|h|h
    --> h : i < j
    · simp [h,h.not_gt,norm_sub_rev]
    --> h : i = j
    · simp [h]
    --> h : j < i
    · simp [h,h.not_gt]
  have a:=congrArg (fun F:Fin 11→Fin 11→ℝ=>∑i,∑j,F i j) (funext₂ e)
  --> a : ∑ i, ∑ j, 1 / ‖x i - x j‖ = ∑ i, ∑ j, ((if j < i then 1 / ‖x i - x j‖ else 0) + if i < j then 1 / ‖x j - x i‖ else 0)
  simp only [Finset.sum_add_distrib] at a
  --> a : ∑ i, ∑ j, 1 / ‖x i - x j‖ = (∑ x_1, ∑ x_2, if x_2 < x_1 then 1 / ‖x x_1 - x x_2‖ else 0) + ∑ x_1, ∑ x_2, if x_1 < x_2 then 1 / ‖x x_2 - x x_1‖ else 0
  rw [Finset.sum_comm (f:=fun i j=>if i<j then 1/‖x j-x i‖ else 0)] at a
  --> a : ∑ i, ∑ j, 1 / ‖x i - x j‖ = … + ∑ y, ∑ x_1, if x_1 < y then 1 / ‖x y - x x_1‖ else 0
  simp only [←Finset.sum_filter,Finset.filter_gt_eq_Iio] at a
  --> a : ∑ i, ∑ j, 1 / ‖x i - x j‖ = ∑ x_1, ∑ x_2 < x_1, 1 / ‖x x_1 - x x_2‖ + ∑ x_1, ∑ x_2 < x_1, 1 / ‖x x_1 - x x_2‖
  simp only [coulomb,VV,Re,At,Finset.sum_sub_distrib,←Finset.sum_div]; /-> ⊢ ∑ x_1, ∑ j < x_1, 1 / ‖x x_1 - x j‖ - ∑ x_1, (List.map (fun n => n.1 / ‖x x_1 - n.2‖) nuclei).sum = (∑ i, ∑ j, 1 / ‖x i - x j‖) / 2 - ∑ x_1, (List.map (fun n => n.1 / ‖x x_1 - n.2‖) nuclei).sum -/ linarith
def en (f:X→ℝ) (x:X):=(∑i,K f i x)/2+(VV x+cc)*f x^2
lemma en_eq (f x):en f x=(∑i,(1/2*K f i x+1/2*(Re i x*f x^2)-At (x i)*f x^2))+cc*f x^2 := by
  simp only [en,VV,Fin.sum_univ_succ,Fin.sum_univ_zero]; ring
lemma Te.ei (h:Te f):Integrable (en f) := (((his .univ fun i=>(((hi (h.ki i)).mul (1/2)).add ((hi (h.re i)).mul (1/2))).sub (hi (h.ai i))).add ((hi h.ni).mul cc)).eq fun x=>(en_eq f x).symm).1
lemma te (h:Mo.IsState f):Te f:=⟨h.1,h.2.1⟩
lemma nn (h:Mo.IsState f):HI (fun x=>f x^2) 1:=⟨(te h).ni,h.2.2.2⟩
lemma ene (h:Mo.IsState f):Mo.energy f=(∫x,en f x)+Mo.groundEnergy*1 := by
  refine (((hi (te h).ei).add ((nn h).mul _)).eq fun x=>?_).2
  --> x : X  ⊢ en f x + Mo.groundEnergy * f x ^ 2 = kinetic Mo.mass f x + Mo.potential x * f x ^ 2
  simp only [en,cc,kinetic,Mo,molecule,cou,K,D,bv,←Finset.sum_div]; ring
lemma pos1 (h:Mo.IsState f):0≤∫x,en f x := by
  have:Mo.groundEnergy≤Mo.energy f := by
    refine csInf_le ⟨cc-6336+Mo.groundEnergy,?_⟩ ⟨f,h,rfl⟩
    --> ⊢ cc - 6336 + Mo.groundEnergy ∈ lowerBounds (Mo.energy '' {ψ | Mo.IsState ψ})
    rintro _ ⟨g,h,rfl⟩
    --> g : (Fin 11 → Space) → ℝ;  h : g ∈ {ψ | Mo.IsState ψ}  ⊢ cc - 6336 + Mo.groundEnergy ≤ Mo.energy g
    have t:=te h
    --> t : Te g
    have a:=((his .univ fun i=>((hi (t.ki i)).mul (1/2)).sub (hi (t.ai i))).add ((nn h).mul cc)).le (hi t.ei) fun x=>by
      --> x : X  ⊢ ∑ i, (1 / 2 * K g i x - At (x i) * g x ^ 2) + cc * g x ^ 2 ≤ en g x
      rw [en_eq]; gcongr with i; have:=mul_nonneg (Re0 i x) (sq_nonneg (g x)); /-> i : Fin 11;  a✝ : i ∈ Finset.univ;  this : 0 ≤ Re i x * g x ^ 2  ⊢ 1 / 2 * K g i x ≤ 1 / 2 * K g i x + 1 / 2 * (Re i x * g x ^ 2) -/ linarith
    --> a : ∑ i, ((1 / 2 * ∫ (x : X), K g i x) - ∫ (x : X), At (x i) * g x ^ 2) + cc * 1 ≤ ∫ (x : X), en g x
    have b:∑i:Fin 11,(-576:ℝ)≤∑i,(1/2*(∫x,K g i x)-∫x,At (x i)*g x^2):=Finset.sum_le_sum fun i _=>by
      --> i : Fin 11;  x✝ : i ∈ Finset.univ
      --> ⊢ -576 ≤ (1 / 2 * ∫ (x : X), K g i x) - ∫ (x : Fin 11 → Space), At (x i) * g x ^ 2
      have:0≤∫x,K g i x:=integral_nonneg (K0 g i)
      linarith [t.ab i,(nn h).2]
    rw [show ∑i:Fin 11,(-576:ℝ)= -6336 by norm_num] at b
    --> b : -6336 ≤ ∑ i, ((1 / 2 * ∫ (x : X), K g i x) - ∫ (x : Fin 11 → Space), At (x i) * g x ^ 2)
    linarith [ene h]
  linarith [ene h]
lemma ens (h:Te f) (c:ℝ) (x):en (fun x=>c*f x) x=c^2*en f x := by
  have e (i k):D (fun x=>c*f x) i k x=c*D f i k x:=by rw [Dm (by simp) h.d]; /-> ⊢ c * D f i k x + f x * D (fun x => c) i k x = c * D f i k x -/ simp [D]
  simp only [en,K,e,mul_pow,←Finset.mul_sum]; /-> ⊢ (c ^ 2 * ∑ i, ∑ i_1, D f i i_1 x ^ 2) / 2 + (VV x + cc) * (c ^ 2 * f x ^ 2) = c ^ 2 * ((∑ i, ∑ k, D f i k x ^ 2) / 2 + (VV x + cc) * f x ^ 2) -/ ring
lemma Te.mul (h:Te f) (s:ContDiff ℝ (⊤:ℕ∞) g):Te fun x=>g x*f x:=⟨s.mul h.s,h.k.mul_left⟩
lemma pos2 (h:Te f) (p:Pauli 6 f):0≤∫x,en f x := by
  rcases (show 0≤∫x,f x^2 by positivity).eq_or_lt with z|z
  --> z : 0 = ∫ (x : X), f x ^ 2
  · have a:=(integral_eq_zero_iff_of_nonneg (fun x=>sq_nonneg (f x)) h.ni).1 z.symm
    --> a : (fun x => f x ^ 2) =ᵐ[volume] 0
    have b:=Measure.eq_of_ae_eq a (h.c.pow 2) continuous_const
    --> b : (fun x => f x ^ 2) = 0
    have:f=fun _=>0:=funext fun x=>by simpa using congrFun b x
    --> this : f = fun x => 0
    simp [this,en,K,D]
  --> z : 0 < ∫ (x : X), f x ^ 2
  let c:=(√(∫x,f x^2))⁻¹
  have t:=h.mul (contDiff_const (c:=c))
  --> t : Te fun x => c * f x
  have a:=pos1 ⟨t.s,t.k,fun i j a b x=>by simp [p i j a b x],by simp only [mul_pow,integral_const_mul,c,inv_pow,Real.sq_sqrt z.le,inv_mul_cancel₀ z.ne']⟩
  --> a : 0 ≤ ∫ (x : X), en (fun x => c * f x) x
  simp only [ens h,integral_const_mul] at a
  --> a : 0 ≤ c ^ 2 * ∫ (a : X), en f a
  exact nonneg_of_mul_nonneg_right a (by positivity)
def pe (s:Equiv.Perm (Fin 11)):X≃L[ℝ]X := (LinearEquiv.funCongrLeft ℝ Space s).toContinuousLinearEquiv
lemma Te.p (h:Te f) (s:Equiv.Perm (Fin 11)):Te fun x=>f (x∘s):=⟨h.s.comp (pe s).contDiff,h.k.comp_homeomorph (pe s).toHomeomorph⟩
lemma enp (h:Te f) (s:Equiv.Perm (Fin 11)):∫x,en (fun x=>f (x∘s)) x=∫x,en f x := by
  have d (i k x):D (fun x=>f (x∘s)) (s i) k x=D f i k (x∘s) := by
    refine (line (h.p s).d _ k x).unique ?_
    --> ⊢ HasDerivAt (fun t => f ((x + t • bv (s i) k) ∘ ⇑s)) (D f i k (x ∘ ⇑s)) 0
    have e (t:ℝ):(x+t•bv (s i) k)∘s=x∘s+t•bv i k:=by funext j; /-> j : Fin 11  ⊢ ((x + t • bv (s i) k) ∘ ⇑s) j = (x ∘ ⇑s + t • bv i k) j -/ simp [bv,Pi.single_apply]
    simp only [e]; /-> ⊢ HasDerivAt (fun t => f (x ∘ ⇑s + t • bv i k)) (D f i k (x ∘ ⇑s)) 0 -/ exact line h.d ..
  have e (x):en (fun x=>f (x∘s)) x=en f (x∘s) := by
    have v:VV (x∘s)=VV x:=Fintype.sum_equiv s _ _ fun i=>by
      --> i : Fin 11  ⊢ Re i (x ∘ ⇑s) / 2 - At ((x ∘ ⇑s) i) = Re (s i) x / 2 - At (x (s i))
      rw [show Re i (x∘s)=Re (s i) x from Fintype.sum_equiv s _ _ fun _=>rfl]; /-> ⊢ Re (s i) x / 2 - At ((x ∘ ⇑s) i) = Re (s i) x / 2 - At (x (s i)) -/ rfl
    unfold en; rw [v,←Equiv.sum_comp s]; /-> ⊢ (∑ i, K (fun x => f (x ∘ ⇑s)) (s i) x) / 2 + (VV x + cc) * (fun x => f (x ∘ ⇑s)) x ^ 2 = (∑ i, K f i (x ∘ ⇑s)) / 2 + (VV x + cc) * f (x ∘ ⇑s) ^ 2 -/ simp only [K,d]
  simp only [e]
  --> ⊢ ∫ (x : X), en f (x ∘ ⇑s) = ∫ (x : X), en f x
  exact (volume_measurePreserving_piCongrLeft (fun _=>Space) s).symm.integral_comp' (en f)
open Equiv in
lemma pos3 (h:Te f) (i:Fin 11) (R:ℝ) (p:∀a b:Fin 11,a≠i→b≠i→a≠b→(a.val<6↔b.val<6)→∀x,f (x∘Equiv.swap a b)= -f x) (s:∀x∈tsupport f,R+1≤‖x i‖ ∧ ∀j,j≠i→‖x j‖≤R):0≤∫x,en f x := by
  let S:=Finset.univ.filter fun j:Fin 11=>(j.val<6↔i.val<6)
  have ms (j):j∈S↔(j.val<6↔i.val<6):=by simp [S]
  let F (j) (x:X):=(if j=i then 1 else -1)*f (x∘Equiv.swap i j)
  have t (j):Te (F j):=(h.p _).mul contDiff_const
  have T:Te fun x=>∑j∈S,F j x := by
    refine ⟨ContDiff.sum fun j _=>(t j).s,?_⟩
    --> ⊢ HasCompactSupport fun x => ∑ j ∈ S, F j x
    generalize S=U
    --> U : Finset (Fin 11)  ⊢ HasCompactSupport fun x => ∑ j ∈ U, F j x
    induction U using Finset.induction with
    --> ⊢ HasCompactSupport fun x => ∑ j ∈ ∅, F j x
    | empty => exact HasCompactSupport.zero
    --> a : Fin 11;  n : a ∉ U;  ih : HasCompactSupport fun x => ∑ j ∈ U, F j x
    --> ⊢ HasCompactSupport fun x => ∑ j ∈ insert a U, F j x
    | insert a U n ih => simp only [Finset.sum_insert n]; /-> ⊢ HasCompactSupport fun x => F a x + ∑ j ∈ U, F j x -/ exact (t a).k.add ih
  have P:Pauli 6 fun x=>∑j∈S,F j x := by
    intro a b ab sp x
    --> a b : Fin 11;  ab : a ≠ b;  sp : ↑a < 6 ↔ ↑b < 6;  x : Fin 11 → Space
    --> ⊢ (fun x => ∑ j ∈ S, F j x) (x ∘ ⇑(Equiv.swap a b)) = -(fun x => ∑ j ∈ S, F j x) x
    rw [←Finset.sum_neg_distrib]
    --> ⊢ (fun x => ∑ j ∈ S, F j x) (x ∘ ⇑(Equiv.swap a b)) = ∑ x_1 ∈ S, -F x_1 x
    refine Finset.sum_equiv (Equiv.swap a b) (fun j=>by simp only [ms,swap_apply_def]; clear *-sp; grind) fun j hj=>?_
    --> j : Fin 11;  hj : j ∈ S  ⊢ F j (x ∘ ⇑(Equiv.swap a b)) = -F ((Equiv.swap a b) j) x
    rw [ms] at hj
    --> hj : ↑j < 6 ↔ ↑i < 6
    have key (a b:Fin 11) (ab:a≠b) (ha:a.val<6↔i.val<6) (hb:b.val<6↔i.val<6):F a (x∘Equiv.swap a b)= -F b x := by
      by_cases u:a=i
      --> u : a = i
      · subst u; /-> p : ∀ (a_1 b : Fin 11), a_1 ≠ a → b ≠ a → a_1 ≠ b → (↑a_1 < 6 ↔ ↑b < 6) → ∀ (x : Fin 11 → Space), f (x ∘ ⇑(Equiv.swap a_1 b)) = -f x;  s : ∀ x ∈ tsupport f, R + 1 ≤ ‖x a‖ ∧ ∀ (j : Fin 11), j ≠ a → ‖x j‖ ≤ R;  ms : ∀ (j : Fin 11), j ∈ S ↔ (↑j < 6 ↔ ↑a < 6);  hj : ↑j < 6 ↔ ↑a < 6;  ha : ↑a < 6 ↔ ↑a < 6;  hb : ↑b < 6 ↔ ↑a < 6 -/ simp [F,ab.symm]
      --> u : ¬a = i
      by_cases v:b=i
      --> v : b = i
      · subst v; /-> p : ∀ (a b_1 : Fin 11), a ≠ b → b_1 ≠ b → a ≠ b_1 → (↑a < 6 ↔ ↑b_1 < 6) → ∀ (x : Fin 11 → Space), f (x ∘ ⇑(Equiv.swap a b_1)) = -f x;  s : ∀ x ∈ tsupport f, R + 1 ≤ ‖x b‖ ∧ ∀ (j : Fin 11), j ≠ b → ‖x j‖ ≤ R;  ms : ∀ (j : Fin 11), j ∈ S ↔ (↑j < 6 ↔ ↑b < 6);  hj : ↑j < 6 ↔ ↑b < 6;  ha : ↑a < 6 ↔ ↑b < 6;  hb : ↑b < 6 ↔ ↑b < 6;  u : ¬a = b -/ simp [F,u,comp_def,swap_comm a b]
      --> v : ¬b = i
      simp only [F,if_neg u,if_neg v,neg_one_mul]; rw [←p a b u v ab (ha.trans hb.symm) (x∘Equiv.swap i b)]
      --> ⊢ -f ((x ∘ ⇑(Equiv.swap a b)) ∘ ⇑(Equiv.swap i a)) = -f ((x ∘ ⇑(Equiv.swap i b)) ∘ ⇑(Equiv.swap a b))
      congr 2; funext k; simp only [comp]; congr 1; clear *-u v ab; /-> k : Fin 11  ⊢ (Equiv.swap a b) ((Equiv.swap i a) k) = (Equiv.swap i b) ((Equiv.swap a b) k) -/ grind
    by_cases u:j=a
    --> u : j = a
    · subst u; rw [swap_apply_left]; /-> ab : j ≠ b;  sp : ↑j < 6 ↔ ↑b < 6  ⊢ F j (x ∘ ⇑(Equiv.swap j b)) = -F b x -/ exact key _ _ ab hj (sp.symm.trans hj)
    --> u : ¬j = a
    by_cases v:j=b
    --> v : j = b
    · subst v; rw [swap_apply_right,swap_comm]; /-> ab : a ≠ j;  sp : ↑a < 6 ↔ ↑j < 6  ⊢ F j (x ∘ ⇑(Equiv.swap j a)) = -F a x -/ exact key _ _ ab.symm hj (sp.trans hj)
    --> v : ¬j = b
    rw [swap_apply_of_ne_of_ne u v]; dsimp only [F]
    --> ⊢ (if j = i then 1 else -1) * f ((x ∘ ⇑(Equiv.swap a b)) ∘ ⇑(Equiv.swap i j)) = -((if j = i then 1 else -1) * f (x ∘ ⇑(Equiv.swap i j)))
    rw [←mul_neg,←p (Equiv.swap i j a) (Equiv.swap i j b) (by clear *-u; grind) (by clear *-v; grind) (by simpa using ab) (by clear *-sp hj; /-> ⊢ ↑((Equiv.swap i j) a) < 6 ↔ ↑((Equiv.swap i j) b) < 6 -/ grind)]
    --> ⊢ … = (if j = i then 1 else -1) * f ((x ∘ ⇑(Equiv.swap i j)) ∘ ⇑(Equiv.swap ((Equiv.swap i j) a) ((Equiv.swap i j) b)))
    congr 2; funext k; simp only [comp]; congr 1
    --> k : Fin 11  ⊢ (Equiv.swap a b) ((Equiv.swap i j) k) = (Equiv.swap i j) (… k)
    rw [(Equiv.swap i j).injective.map_swap (Equiv.swap i j a)]; /-> ⊢ … = (Equiv.swap ((Equiv.swap i j) ((Equiv.swap i j) a)) ((Equiv.swap i j) ((Equiv.swap i j) b))) ((Equiv.swap i j) k) -/ simp
  have e (x):en (fun x=>∑j∈S,F j x) x=∑j∈S,en (F j) x := by
    have d (a k):D (fun x=>∑j∈S,F j x) a k x=∑j∈S,D (F j) a k x:=by unfold D; rw [fderiv_fun_sum fun j _=>(t j).d x]; /-> ⊢ (∑ i ∈ S, fderiv ℝ (F i) x) (bv a k) = ∑ j ∈ S, (fderiv ℝ (F j) x) (bv a k) -/ simp
    have m (j) (hj:x∈tsupport (F j)):x∘Equiv.swap i j∈tsupport f := tsupport_comp_subset_preimage f (pe (Equiv.swap i j)).continuous (tsupport_mul_subset_right hj)
    obtain ⟨j,hj,u⟩:∃j∈S,∀k∈S,k≠j→x∉tsupport (F k) := by
      by_cases o:∃j∈S,x∈tsupport (F j)
      --> o : ∃ j ∈ S, x ∈ tsupport (F j)
      · obtain ⟨j,a,b⟩:=o
        --> j : Fin 11;  a : j ∈ S;  b : x ∈ tsupport (F j)
        refine ⟨j,a,fun k _ n c=>?_⟩
        --> k : Fin 11;  x✝ : k ∈ S;  n : k ≠ j;  c : x ∈ tsupport (F k)  ⊢ False
        have u:=(s _ (m k c)).1
        --> u : R + 1 ≤ ‖(x ∘ ⇑(Equiv.swap i k)) i‖
        have v:=(s _ (m j b)).2 (Equiv.swap i j k) (by clear *-n; /-> ⊢ (Equiv.swap i j) k ≠ i -/ grind)
        --> v : ‖(x ∘ ⇑(Equiv.swap i j)) ((Equiv.swap i j) k)‖ ≤ R
        simp at u v; /-> u : R + 1 ≤ ‖x k‖;  v : ‖x k‖ ≤ R -/ linarith
      --> o : ¬∃ j ∈ S, x ∈ tsupport (F j)
      · exact ⟨i,by simp [ms],fun k a _ b=>o ⟨k,a,b⟩⟩
    have a:∑k∈S,F k x=F j x:=Finset.sum_eq_single_of_mem j hj fun k a b=>(zz (u k a b)).1
    have b (l m):∑k∈S,D (F k) l m x=D (F j) l m x:=Finset.sum_eq_single_of_mem j hj fun k a b=>(zz (u k a b)).2 l m
    rw [Finset.sum_eq_single_of_mem (f:=fun j=>en (F j) x) j hj fun k a b=>by simp [en,K,zz (u k a b)]]
    --> ⊢ en (fun x => ∑ j ∈ S, F j x) x = en (F j) x
    simp only [en,K,d,a,b]
  have a:=pos2 T P
  --> a : 0 ≤ ∫ (x : X), en (fun x => ∑ j ∈ S, F j x) x
  have b (j):HI (en (F j)) (∫x,en f x):=⟨(t j).ei,by simp only [F,ens (h.p _),integral_const_mul,enp h]; /-> j : Fin 11  ⊢ (if j = i then 1 else -1) ^ 2 * ∫ (x : X), en f x = ∫ (x : X), en f x -/ split_ifs <;> simp⟩
  simp only [e] at a
  --> a : 0 ≤ ∫ (x : X), ∑ j ∈ S, en (F j) x
  rw [(his S b).2,Finset.sum_const,nsmul_eq_mul] at a
  --> a : 0 ≤ ↑S.card * ∫ (x : X), en f x
  exact nonneg_of_mul_nonneg_right a (Nat.cast_pos.2 (Finset.card_pos.2 ⟨i,by simp [ms]⟩))
def k1 (c:Space→ℝ) (z:Space):=∑k,fderiv ℝ c z (EuclideanSpace.single k 1)^2
lemma far (R e:ℝ) (he:0<e):∃c:Space→ℝ,ContDiff ℝ (⊤:ℕ∞) c ∧ HasCompactSupport c ∧ (∀z,c z≠0→R≤‖z‖) ∧ 0<∫z,c z^2 ∧ ∫z,k1 c z≤e*∫z,c z^2 := by
  obtain ⟨p,hp⟩:=exists_norm_eq Space (show (0:ℝ)≤3 by simp)
  --> p : Space;  hp : ‖p‖ = 3
  let b:ContDiffBump p:=⟨1,2,by simp,by simp⟩
  have n:0<∫z,b z^2:=Continuous.integral_pos_of_hasCompactSupport_nonneg_nonzero (x:=p) (b.continuous.pow 2) (by simp only [sq]; exact b.hasCompactSupport.mul_left) (fun _=>sq_nonneg _) (by rw [b.one_of_mem_closedBall (by simp [b])]; /-> ⊢ 1 ^ 2 ≠ 0 -/ simp)
  have a:∀ᶠt:ℝ in 𝓝 0,t*R<1:=ContinuousAt.eventually_lt (by fun_prop) (by fun_prop) (by simp)
  have c:∀ᶠt:ℝ in 𝓝 0,t^2*(∫z,k1 b z)<e*∫z,b z^2:=ContinuousAt.eventually_lt (by fun_prop) continuousAt_const (by simpa using mul_pos he n)
  obtain ⟨t,ht,a,c⟩:=(a.and c).exists_gt
  --> t : ℝ;  ht : 0 < t;  a : t * R < 1
  --> c : t ^ 2 * ∫ (z : Space), k1 (↑b) z < e * ∫ (z : Space), ↑b z ^ 2
  have k (z):k1 (fun z=>b (t•z)) z=t^2*k1 b (t•z):=by simp [k1,fderiv_comp_smul,mul_pow,Finset.mul_sum]
  refine ⟨fun z=>b (t•z),b.contDiff.comp (by fun_prop),b.hasCompactSupport.comp_smul ht.ne',fun z hz=>?_,?_⟩
  --> z : Space;  hz : (fun z => ↑b (t • z)) z ≠ 0  ⊢ R ≤ ‖z‖
  · have u:dist (t•z) p<2:=lt_of_not_ge fun h=>hz (b.zero_of_le_dist h)
    have v:=norm_sub_norm_le p (t•z)
    --> v : ‖p‖ - ‖t • z‖ ≤ ‖p - t • z‖
    rw [dist_comm,dist_eq_norm] at u
    --> u : ‖p - t • z‖ < 2
    rw [norm_smul,Real.norm_of_nonneg ht.le] at v; /-> v : ‖p‖ - t * ‖z‖ ≤ ‖p - t • z‖ -/ nlinarith
  --> ⊢ 0 < ∫ (z : Space), (fun z => ↑b (t • z)) z ^ 2 ∧ ∫ (z : Space), k1 (fun z => ↑b (t • z)) z ≤ e * ∫ (z : Space), (fun z => ↑b (t • z)) z ^ 2
  simp only [k,integral_const_mul,Measure.integral_comp_smul volume (fun z=>b z^2),Measure.integral_comp_smul volume (k1 b),smul_eq_mul]
  --> ⊢ 0 < |(t ^ Module.finrank ℝ Space)⁻¹| * ∫ (x : Space), ↑b x ^ 2 ∧ t ^ 2 * (|(t ^ Module.finrank ℝ Space)⁻¹| * ∫ (x : Space), k1 (↑b) x) ≤ e * (|(t ^ Module.finrank ℝ Space)⁻¹| * ∫ (x : Space), ↑b x ^ 2)
  have:0< |(t^Module.finrank ℝ Space)⁻¹|:=by positivity
  constructor <;> nlinarith
def rest (f:X→ℝ) (i:Fin 11) (x:X):=en f x-(1/2*K f i x+Re i x*f x^2-At (x i)*f x^2)
lemma Te.rs (h:Te f) (i):HI (rest f i) ((∫x,en f x)-(1/2*(∫x,K f i x)+(∫x,Re i x*f x^2)-∫x,At (x i)*f x^2)):=(hi h.ei).sub ((((hi (h.ki i)).mul _).add (hi (h.re i))).sub (hi (h.ai i)))
lemma vu (i x z):VV x=VV (update x i z)-Re i (update x i z)+At z+Re i x-At (x i) := by
  simp only [VV,Re,Fin.sum_univ_succAbove _ i,update_self,update_of_ne (Fin.succAbove_ne i _),Finset.sum_sub_distrib,←Finset.sum_div,Finset.sum_add_distrib,norm_sub_rev _ z,norm_sub_rev _ (x i),sub_self]; ring
lemma slice (h:Te f) (p:Pauli 6 f) (i z) (I:Integrable fun y=>rest f i (ins i z y)) (J:Integrable fun y=>f (ins i z y)^2) (e:ℝ) (he:0<e):0≤(∫y,rest f i (ins i z y))+12*e*∫y,f (ins i z y)^2 := by
  obtain ⟨R,hR⟩:=h.k.isBounded.exists_norm_le
  --> R : ℝ;  hR : ∀ x ∈ tsupport f, ‖x‖ ≤ R
  obtain ⟨c,cs,ck,cf,cn,ce⟩:=far (R+1+1/e) e he
  --> c : Space → ℝ;  cs : ContDiff ℝ (↑⊤) c;  ck : HasCompactSupport c
  --> cf : ∀ (z : Space), c z ≠ 0 → R + 1 + 1 / e ≤ ‖z‖;  cn : 0 < ∫ (z : Space), c z ^ 2
  --> ce : ∫ (z : Space), k1 c z ≤ e * ∫ (z : Space), c z ^ 2
  have ie:0<1/e:=by positivity
  have us:ContDiff ℝ (⊤:ℕ∞) fun x:X=>update x i z:=contDiff_pi.2 fun j=>by by_cases a:j=i <;> simp [a] <;> fun_prop
  let F (x:X):=c (x i)*f (update x i z)
  have su (x) (hx:F x≠0):R+1+1/e≤‖x i‖ ∧ ∀j,j≠i→‖x j‖≤R:=⟨cf _ (left_ne_zero_of_mul hx),fun j n=>by simpa [n] using (norm_le_pi_norm _ j).trans (hR _ (subset_tsupport _ (right_ne_zero_of_mul hx)))⟩
  have t:Te F := by
    refine ⟨(cs.comp (by fun_prop)).mul (h.s.comp us),.intro (isCompact_univ_pi fun _=>IsCompact.union ck (isCompact_closedBall 0 R)) fun x hx=>?_⟩
    --> x : X;  hx : x ∉ Set.univ.pi fun x => tsupport c ∪ Metric.closedBall 0 R  ⊢ F x = 0
    by_contra n; refine hx fun j _=>?_
    --> n : ¬F x = 0;  j : Fin 11;  x✝ : j ∈ Set.univ
    --> ⊢ x j ∈ (fun x => tsupport c ∪ Metric.closedBall 0 R) j
    by_cases a:j=i
    --> a : j = i
    · subst a; /-> I : Integrable (fun y => rest f j (ins j z y)) volume;  J : Integrable (fun y => f (ins j z y) ^ 2) volume;  us : ContDiff ℝ ↑⊤ fun x => update x j z;  su : ∀ (x : X), F x ≠ 0 → R + 1 + 1 / e ≤ ‖x j‖ ∧ ∀ (j_1 : Fin 11), j_1 ≠ j → ‖x j_1‖ ≤ R -/ exact .inl (subset_tsupport _ (left_ne_zero_of_mul n))
    --> a : ¬j = i
    · exact .inr (by simpa using (su x n).2 j a)
  have P:=pos3 t i R (fun a b u v ab sp x=>by
    --> a b : Fin 11;  u : a ≠ i;  v : b ≠ i;  ab : a ≠ b;  sp : ↑a < 6 ↔ ↑b < 6;  x : Fin 11 → Space
    --> ⊢ F (x ∘ ⇑(Equiv.swap a b)) = -F x
    have:update (x∘Equiv.swap a b) i z=update x i z∘Equiv.swap a b:=by funext j; simp only [comp,update_apply]; clear *-u v; /-> j : Fin 11  ⊢ (if j = i then z else x ((Equiv.swap a b) j)) = if (Equiv.swap a b) j = i then z else x ((Equiv.swap a b) j) -/ grind
    simp [F,this,p a b ab sp,Equiv.swap_apply_of_ne_of_ne u.symm v.symm]) (fun x hx=>⟨closure_minimal (t:={x:X|R+1≤‖x i‖}) (fun x hx=>le_trans (by linarith) (su x hx).1) (isClosed_le (by fun_prop) (by fun_prop)) hx,fun j n=>closure_minimal (t:={x:X|‖x j‖≤R}) (fun x hx=>(su x hx).2 j n) (isClosed_le (by fun_prop) (by fun_prop)) hx⟩)
  --> P : 0 ≤ ∫ (x : X), en F x
  have d1 (k x):D F i k x=fderiv ℝ c (x i) (EuclideanSpace.single k 1)*f (update x i z) := by
    have u (t:ℝ):update (x+t•bv i k) i z=update x i z:=by funext j; /-> j : Fin 11  ⊢ update (x + t • bv i k) i z j = update x i z j -/ by_cases a:j=i <;> simp [bv,a]
    refine (line t.d i k x).unique ?_
    --> ⊢ HasDerivAt (fun t => F (x + t • bv i k)) ((fderiv ℝ c (x i)) (EuclideanSpace.single k 1) * f (update x i z)) 0
    simp only [F,u]
    --> ⊢ HasDerivAt (fun t => c ((x + t • bv i k) i) * f (update x i z)) … 0
    simpa [bv] using HasDerivAt.mul_const ((cs.differentiable (by simp) (x i)).hasFDerivAt.hasLineDerivAt (EuclideanSpace.single k 1)) (f (update x i z))
  have d2 (j) (n:j≠i) (k x):D F j k x=c (x i)*D f j k (update x i z) := by
    have u (t:ℝ):update (x+t•bv j k) i z=update x i z+t•bv j k:=by funext l; /-> l : Fin 11  ⊢ update (x + t • bv j k) i z l = (update x i z + t • bv j k) l -/ by_cases a:l=i <;> simp [bv,a,n.symm]
    refine (line t.d j k x).unique ?_
    --> ⊢ HasDerivAt (fun t => F (x + t • bv j k)) (c (x i) * D f j k (update x i z)) 0
    simp only [F,u]
    --> ⊢ HasDerivAt (fun t => c ((x + t • bv j k) i) * f (update x i z + t • bv j k)) (c (x i) * D f j k (update x i z)) 0
    simpa [bv,n.symm] using (line h.d j k (update x i z)).const_mul (c (x i))
  have c2:Integrable fun z=>c z^2:=by simp only [sq]; /-> ⊢ Integrable (fun z => c z * c z) volume -/ exact (cs.continuous.mul cs.continuous).integrable_of_hasCompactSupport ck.mul_left
  have c3:Integrable (k1 c):=Continuous.integrable_of_hasCompactSupport (by have:=cs.continuous_fderiv (by simp); unfold k1; fun_prop) (.intro ck fun x hx=>by simp [k1,fderiv_of_notMem_tsupport ℝ hx])
  have H {k:Space→ℝ} (g:X→ℝ) (a:Integrable k) (b:Integrable fun y=>g (ins i z y)):HI (fun x=>k (x i)*g (update x i z)) ((∫w,k w)*∫y,g (ins i z y)):=⟨pri i z g a b,pr i z k g⟩
  have L:=(hi t.ei).le (((H _ c2 I).add ((H (fun x=>f x^2) c3 J).mul (1/2))).add ((H (fun x=>f x^2) c2 J).mul (11*e))) fun x=>by
    --> x : X
    --> ⊢ en F x ≤ c (x i) ^ 2 * rest f i (update x i z) + 1 / 2 * (k1 c (x i) * f (update x i z) ^ 2) + 11 * e * (c (x i) ^ 2 * f (update x i z) ^ 2)
    have r:Re i x*F x^2≤11*e*F x^2 := by
      by_cases n:F x=0
      --> n : F x = 0
      · simp [n]
      --> n : ¬F x = 0
      gcongr
      --> ⊢ Re i x ≤ 11 * e
      refine (Finset.sum_le_sum (g:=fun _=>e) fun j _=>?_).trans (by simp)
      --> j : Fin 11;  x✝ : j ∈ Finset.univ  ⊢ 1 / ‖x i - x j‖ ≤ e
      by_cases a:j=i
      --> a : j = i
      · simp [a,he.le]
      --> a : ¬j = i
      have:1/e≤‖x i-x j‖:=by linarith [(su x n).1,(su x n).2 j a,norm_sub_norm_le (x i) (x j)]
      simpa using one_div_le_one_div_of_le ie this
    have a:=mul_nonneg (At0 (x i)) (sq_nonneg (F x))
    --> a : 0 ≤ At (x i) * F x ^ 2
    simp only [rest,en,Fin.sum_univ_succAbove _ i,K,d1,d2 _ (Fin.succAbove_ne i _),mul_pow,←Finset.mul_sum,←Finset.sum_mul,k1,update_self]
    rw [vu i x z]; dsimp only [F] at r a ⊢; /-> r : Re i x * (c (x i) * f (update x i z)) ^ 2 ≤ 11 * e * (c (x i) * f (update x i z)) ^ 2;  a : 0 ≤ At (x i) * (c (x i) * f (update x i z)) ^ 2  ⊢ (long) -/ linarith
  --> L : ∫ (x : X), en F x ≤ ((∫ (w : Space), c w ^ 2) * ∫ (y : Y), rest f i (ins i z y)) + 1 / 2 * ((∫ (w : Space), k1 c w) * ∫ (y : Y), f (ins i z y) ^ 2) + 11 * e * ((∫ (w : Space), c w ^ 2) * ∫ (y : Y), f (ins i z y) ^ 2)
  have n:0≤∫y,f (ins i z y)^2:=by positivity
  refine nonneg_of_mul_nonneg_right ?_ cn
  --> ⊢ 0 ≤ (∫ (z : Space), c z ^ 2) * ((∫ (y : Y), rest f i (ins i z y)) + 12 * e * ∫ (y : Y), f (ins i z y) ^ 2)
  nlinarith [mul_le_mul_of_nonneg_right ce n,mul_nonneg (mul_pos he cn).le n]
lemma ion (h:Te f) (p:Pauli 6 f) (i) (G:Space→ℝ) (g0:∀z,0≤G z) (I:Integrable fun x=>G (x i)*rest f i x):0≤∫x,G (x i)*rest f i x := by
  rw [spl i,integral_prod _ ((spi i _).2 I)]
  --> ⊢ 0 ≤ ∫ (x : Space) (y : Y), G (ins i (x, y).1 (x, y).2 i) * rest f i (ins i (x, y).1 (x, y).2)
  apply integral_nonneg_of_ae
  --> ⊢ 0 ≤ᵐ[volume] fun x => ∫ (y : Y), G (ins i (x, y).1 (x, y).2 i) * rest f i (ins i (x, y).1 (x, y).2)
  filter_upwards [((spi i _).2 (h.rs i).1).prod_right_ae,((spi i _).2 h.ni).prod_right_ae] with z a b
  --> z : Space;  a : Integrable (fun y => rest f i (ins i z y)) volume
  --> b : Integrable (fun y => f (ins i z y) ^ 2) volume
  --> ⊢ 0 z ≤ ∫ (y : Y), G (ins i z y i) * rest f i (ins i z y)
  have e (y):ins i z y i=z:=by simp [ins]
  simp only [e,integral_const_mul]
  --> ⊢ 0 z ≤ G z * ∫ (a : Y), rest f i (ins i z a)
  refine mul_nonneg (g0 z) (le_of_forall_pos_le_add fun d hd=>?_)
  --> d : ℝ;  hd : 0 < d  ⊢ 0 ≤ (∫ (a : Y), rest f i (ins i z a)) + d
  obtain ⟨e,u,v⟩:=exists_pos_mul_lt hd (12*∫y,f (ins i z y)^2)
  --> e : ℝ;  u : 0 < e;  v : (12 * ∫ (y : Y), f (ins i z y) ^ 2) * e < d
  linarith [slice h p i z a b e u]
lemma apr (h:Mo.IsState f) (e:∫x,en f x≤1) (i):∫x,K f i x≤2308 ∧ ∫x,At (x i)*f x^2≤1153 := by
  have t:=te h
  --> t : Te f
  have a:=ion t h.2.2.1 i (fun _=>1) (by simp) ((t.rs i).1.const_mul 1)
  --> a : 0 ≤ ∫ (x : X), 1 * rest f i x
  simp only [one_mul,(t.rs i).2] at a
  --> a : 0 ≤ (∫ (x : X), en f x) - (((1 / 2 * ∫ (x : X), K f i x) + ∫ (x : X), Re i x * f x ^ 2) - ∫ (x : X), At (x i) * f x ^ 2)
  have:0≤∫x,Re i x*f x^2:=integral_nonneg fun x=>mul_nonneg (Re0 i x) (sq_nonneg _)
  constructor <;> linarith [t.ab i,(nn h).2]
def BB (g f:X→ℝ) (x:X):=g x*en f x+f x/2*∑i,∑k,D g i k x*D f i k x
lemma stat (s:ContDiff ℝ (⊤:ℕ∞) g) (sy:∀a b x,g (x∘Equiv.swap a b)=g x) (M N:ℝ) (b:∀x,|g x|≤M) (c:∀i x,K g i x≤N):∃e>0,e≤1 ∧ ∀f,Mo.IsState f→∫x,en f x≤e→∃a,HI (BB g f) a ∧ a≤0.001 := by
  let C:=M^2*(1+|cc|+11*3461)+11*N
  obtain ⟨t,ht,tc⟩:=exists_pos_mul_lt (show (0:ℝ)<0.001 by norm_num) C
  --> t : ℝ;  ht : 0 < t;  tc : C * t < 1e-3
  refine ⟨min 1 (t/1000),by positivity,min_le_left _ _,fun f h e=>?_⟩
  --> f : (Fin 11 → Space) → ℝ;  h : Mo.IsState f;  e : ∫ (x : X), en f x ≤ min 1 (t / 1000)
  rw [le_min_iff] at e
  --> e : ∫ (x : X), en f x ≤ 1 ∧ ∫ (x : X), en f x ≤ t / 1000
  have T:=te h
  --> T : Te f
  have gd:=s.differentiable (by simp)
  --> gd : Differentiable ℝ g
  have I:Integrable (BB g f):=(T.ei.bdd_mul s.continuous.aestronglyMeasurable (.of_forall b)).add (T.int (by have:=T.c; have:=Dc s; have:=Dc T.s; fun_prop) (by intro x a _; /-> x : X;  a : f x = 0;  a✝ : ∀ (i : Fin 11) (k : Fin 3), D f i k x = 0  ⊢ f x / 2 * ∑ i, ∑ k, D g i k x * D f i k x = 0 -/ simp [a]))
  refine ⟨_,hi I,?_⟩
  --> ⊢ ∫ (x : X), BB g f x ≤ 1e-3
  have U:=(hi (T.mul s).ei).le (((((hi T.ei).add ((nn h).mul |cc|)).add (his .univ fun i=>(hi (T.ki i)).add (hi (T.ai i)))).mul (M^2)).add ((nn h).mul (11*N))) fun x=>by
    --> x : X
    --> ⊢ en (fun x => g x * f x) x ≤ M ^ 2 * (en f x + |cc| * f x ^ 2 + ∑ i, (K f i x + At (x i) * f x ^ 2)) + 11 * N * f x ^ 2
    have m:g x^2≤M^2:=sq_le_sq.2 ((b x).trans (le_abs_self _))
    have k (i):1/2*K (fun x=>g x*f x) i x+1/2*(Re i x*(g x*f x)^2)-At (x i)*(g x*f x)^2≤M^2*(3/2*K f i x+1/2*(Re i x*f x^2))+N*f x^2 := by
      have a:K (fun x=>g x*f x) i x≤2*g x^2*K f i x+2*f x^2*K g i x := by
        simp only [K,Dm gd T.d,Finset.mul_sum,←Finset.sum_add_distrib]
        --> ⊢ ∑ x_1, (g x * D f i x_1 x + f x * D g i x_1 x) ^ 2 ≤ ∑ x_1, (2 * g x ^ 2 * D f i x_1 x ^ 2 + 2 * f x ^ 2 * D g i x_1 x ^ 2)
        exact Finset.sum_le_sum fun k _=>by linarith [sq_nonneg (g x*D f i k x-f x*D g i k x)]
      linarith [mul_le_mul_of_nonneg_right m (K0 f i x),mul_le_mul_of_nonneg_right m (mul_nonneg (Re0 i x) (sq_nonneg (f x))),mul_le_mul_of_nonneg_right (c i x) (sq_nonneg (f x)),mul_nonneg (At0 (x i)) (sq_nonneg (g x*f x)),mul_nonneg (sq_nonneg M) (K0 f i x)]
    have a:=Finset.sum_le_sum (s:=.univ) fun i _=>k i
    --> a : ∑ i, (1 / 2 * K (fun x => g x * f x) i x + 1 / 2 * (Re i x * (g x * f x) ^ 2) - At (x i) * (g x * f x) ^ 2) ≤ ∑ i, (M ^ 2 * (3 / 2 * K f i x + 1 / 2 * (Re i x * f x ^ 2)) + N * f x ^ 2)
    have d:g x^2*cc≤M^2*(cc+|cc|):=by nlinarith [neg_abs_le cc,abs_nonneg cc,sq_nonneg (g x)]
    simp only [en_eq,Fin.sum_univ_succ,Fin.sum_univ_zero] at a ⊢
    linarith [mul_le_mul_of_nonneg_right d (sq_nonneg (f x))]
  --> U : ∫ (x : X), en (fun x => g x * f x) x ≤ M ^ 2 * ((∫ (x : X), en f x) + |cc| * 1 + ∑ i, ((∫ (x : X), K f i x) + ∫ (x : X), At (x i) * f x ^ 2)) + 11 * N * 1
  have V:∑i,((∫x,K f i x)+∫x,At (x i)*f x^2)≤11*3461:=(Finset.sum_le_sum (g:=fun _=>(3461:ℝ)) fun i _=>by have:=apr h e.1 i; linarith [this.1,this.2]).trans (by simp)
  have W:∫x,en (fun x=>g x*f x) x≤C:=by grw [U,V,e.1]; /-> ⊢ M ^ 2 * (1 + |cc| * 1 + 11 * 3461) + 11 * N * 1 ≤ C -/ simp [C]
  have T2:=T.mul (g:=fun x=>1-t*g x) (by fun_prop)
  --> T2 : Te fun x => (1 - t * g x) * f x
  have P:=pos2 T2 fun a b u v x=>by simp only [sy,h.2.2.1 a b u v x]; /-> a b : Fin 11;  u : a ≠ b;  v : ↑a < 6 ↔ ↑b < 6;  x : Fin 11 → Space  ⊢ (1 - t * g x) * -f x = -((1 - t * g x) * f x) -/ ring
  --> P : 0 ≤ ∫ (x : X), en (fun x => (1 - t * g x) * f x) x
  have L:=(hi T2.ei).le (((hi T.ei).sub ((hi I).mul (2*t))).add ((hi (T.mul s).ei).mul (t^2))) fun x=>by
    --> x : X
    --> ⊢ en (fun x => (1 - t * g x) * f x) x ≤ en f x - 2 * t * BB g f x + t ^ 2 * en (fun x => g x * f x) x
    have d (i k):=(line T2.d i k x).unique ((((line gd i k x).const_mul t).const_sub 1).mul (line T.d i k x))
    --> d : ∀ (i : Fin 11) (k : Fin 3), D (fun x => (1 - t * g x) * f x) i k x = -(t * D g i k x) * f (x + 0 • bv i k) + (1 - t * g (x + 0 • bv i k)) * D f i k x
    have k (i):K (fun x=>(1-t*g x)*f x) i x=(1-2*t*g x)*K f i x-2*t*f x*(∑k,D g i k x*D f i k x)+t^2*K (fun x=>g x*f x) i x:=by
      simp only [K,d,Dm gd T.d,Fin.sum_univ_three,zero_smul,add_zero]; ring
    simp only [en,BB,k,Finset.sum_add_distrib,Finset.sum_sub_distrib,←Finset.mul_sum]; /-> ⊢ ((1 - 2 * t * g x) * ∑ i, K f i x - 2 * t * f x * ∑ i, ∑ k, D g i k x * D f i k x + t ^ 2 * ∑ i, K (fun x => g x * f x) i x) / 2 + (VV x + cc) * ((1 - t * g x) * f x) ^ 2 ≤ (∑ i, K f i x) / 2 + (VV x + cc) * f x ^ 2 - 2 * t * (g x * ((∑ i, K f i x) / 2 + (VV x + cc) * f x ^ 2) + f x / 2 * ∑ i, ∑ k, D g i k x * D f i k x) + t ^ 2 * ((∑ i, K (fun x => g x * f x) i x) / 2 + (VV x + cc) * (g x * f x) ^ 2) -/ linarith
  --> L : ∫ (x : X), en (fun x => (1 - t * g x) * f x) x ≤ ((∫ (x : X), en f x) - 2 * t * ∫ (x : X), BB g f x) + t ^ 2 * ∫ (x : X), en (fun x => g x * f x) x
  apply le_of_mul_le_mul_left _ ht
  --> ⊢ t * ∫ (x : X), BB g f x ≤ t * 1e-3
  linarith [mul_le_mul_of_nonneg_left W (sq_nonneg t),mul_lt_mul_of_pos_left tc ht,e.2]
open Numerics
def PP (c:ℕ→ℝ) (v:ℝ):=∑n∈Finset.range deg,c n*(Polynomial.Chebyshev.T ℝ n).eval v
def PD (c:ℕ→ℝ) (v:ℝ):=∑n∈Finset.range deg,c n*(Polynomial.Chebyshev.T ℝ n).derivative.eval v
def P0 (c s):=PP c (vv s)
def P1 (c s):=PD c (vv s)*(-4/(1+2*s)^2)
lemma pd (c s) (h:0≤ s):HasDerivAt (P0 c) (P1 c s) s := by
  have a:HasDerivAt vv (-4/(1+2*s)^2) s:=((((hasDerivAt_id' s).const_mul 2).const_sub 1).div (((hasDerivAt_id' s).const_mul 2).const_add 1) (by positivity)).congr_deriv (by ring)
  have b:HasDerivAt (PP c) (PD c (vv s)) (vv s):=HasDerivAt.fun_sum fun n _=>(Polynomial.hasDerivAt _ _).const_mul _
  exact b.comp s a
lemma vs (i p):ContDiff ℝ (⊤:ℕ∞) fun x:X=>vv (‖x i-p‖^2):=(contDiff_const.sub (contDiff_const.mul (sc i p))).div (contDiff_const.add (contDiff_const.mul (sc i p))) fun x=>by positivity
lemma pvs (q:Polynomial ℝ) (i p):ContDiff ℝ (⊤:ℕ∞) fun x:X=>q.eval (vv (‖x i-p‖^2)):=(q.contDiff_aeval _).comp (vs i p)
lemma ps (c i p):ContDiff ℝ (⊤:ℕ∞) fun x:X=>P0 c (‖x i-p‖^2):=by unfold P0 PP; /-> ⊢ ContDiff ℝ ↑⊤ fun x => ∑ n ∈ Finset.range deg, c n * Polynomial.eval (vv (‖x i - p‖ ^ 2)) (Polynomial.Chebyshev.T ℝ ↑n) -/ exact ContDiff.sum fun n _=>contDiff_const.mul (pvs _ i p)
lemma pc (c i p):Continuous fun x:X=>P1 c (‖x i-p‖^2):=Continuous.mul (continuous_finset_sum _ fun n _=>continuous_const.mul (pvs _ i p).continuous) (continuous_const.div (by fun_prop) fun x=>by positivity)
lemma mule (a b c d:ℝ):|a*b-c*d|≤|c| * |b-d|+|a-c| * |b|:=by
  rw [←abs_mul,←abs_mul,show a*b-c*d=c*(b-d)+(a-c)*b by ring]; /-> ⊢ |c * (b - d) + (a - c) * b| ≤ |c * (b - d)| + |(a - c) * b| -/ exact abs_add_le _ _
lemma enc (c s t u) (hs:0≤ s) (h:Real.cos t=vv s) (d:|t-u|≤dt):|P0 c s-∑n∈Finset.range deg,c n*Real.cos (n*u)|≤(∑n∈Finset.range deg,|c n| * n)*dt ∧ |-2*s*P1 c s-∑n∈Finset.range deg,c n*(n*(Real.sin (n*u)*Real.sin u))|≤(∑n∈Finset.range deg,|c n| * (n*(n+1)))*dt := by
  have l (n:ℕ):|n*t-n*u|≤n*dt:=by rw [←mul_sub,abs_mul,Nat.abs_cast]; /-> ⊢ ↑n * |t - u| ≤ ↑n * dt -/ gcongr
  have e:-2*s*P1 c s=PD c (Real.cos t)*Real.sin t^2:=by rw [Real.sin_sq,h,P1]; generalize PD c _=z; unfold vv; field_simp; /-> z : ℝ  ⊢ 2 * s * z * 4 = z * ((1 + 2 * s) ^ 2 - (1 - 2 * s) ^ 2) -/ ring
  rw [e,P0,←h]; simp only [PP,PD,Finset.sum_mul,←Finset.sum_sub_distrib]
  --> ⊢ |∑ x ∈ Finset.range deg, (c x * Polynomial.eval (Real.cos t) (Polynomial.Chebyshev.T ℝ ↑x) - c x * Real.cos (↑x * u))| ≤ ∑ i ∈ Finset.range deg, |c i| * ↑i * dt ∧ |∑ x ∈ Finset.range deg, (c x * Polynomial.eval (Real.cos t) (Polynomial.derivative (Polynomial.Chebyshev.T ℝ ↑x)) * Real.sin t ^ 2 - c x * (↑x * (Real.sin (↑x * u) * Real.sin u)))| ≤ ∑ i ∈ Finset.range deg, |c i| * (↑i * (↑i + 1)) * dt
  constructor <;> refine (Finset.abs_sum_le_sum_abs _ _).trans (Finset.sum_le_sum fun n _=>?_)
  --> n : ℕ;  x✝ : n ∈ Finset.range deg
  --> ⊢ |c n * Polynomial.eval (Real.cos t) (Polynomial.Chebyshev.T ℝ ↑n) - c n * Real.cos (↑n * u)| ≤ |c n| * ↑n * dt
  · rw [Polynomial.Chebyshev.T_real_cos,Int.cast_natCast,←mul_sub,abs_mul,mul_assoc]; /-> ⊢ |c n| * |Real.cos (↑n * t) - Real.cos (↑n * u)| ≤ |c n| * (↑n * dt) -/ grw [Real.abs_cos_sub_cos_le,l]
  --> n : ℕ;  x✝ : n ∈ Finset.range deg
  --> ⊢ |c n * Polynomial.eval (Real.cos t) (Polynomial.derivative (Polynomial.Chebyshev.T ℝ ↑n)) * Real.sin t ^ 2 - c n * (↑n * (Real.sin (↑n * u) * Real.sin u))| ≤ |c n| * (↑n * (↑n + 1)) * dt
  have a:(Polynomial.Chebyshev.T ℝ n).derivative.eval (Real.cos t)*Real.sin t^2=n*(Real.sin (n*t)*Real.sin t):=by
    have:=Polynomial.Chebyshev.U_real_cos t (n-1)
    --> this : Polynomial.eval (Real.cos t) (Polynomial.Chebyshev.U ℝ (↑n - 1)) * Real.sin t = Real.sin ((↑(↑n - 1) + 1) * t)
    push_cast at this; rw [sub_add_cancel] at this
    --> this : Polynomial.eval (Real.cos t) (Polynomial.Chebyshev.U ℝ (↑n - 1)) * Real.sin t = Real.sin (↑n * t)
    rw [←this,Polynomial.Chebyshev.T_derivative_eq_U,Polynomial.eval_mul,Polynomial.eval_intCast]; push_cast; /-> ⊢ ↑n * Polynomial.eval (Real.cos t) (Polynomial.Chebyshev.U ℝ (↑n - 1)) * Real.sin t ^ 2 = ↑n * (Polynomial.eval (Real.cos t) (Polynomial.Chebyshev.U ℝ (↑n - 1)) * Real.sin t * Real.sin t) -/ ring
  rw [mul_assoc,a,←mul_sub,←mul_sub,abs_mul,abs_mul,Nat.abs_cast]
  --> ⊢ |c n| * (↑n * |Real.sin (↑n * t) * Real.sin t - Real.sin (↑n * u) * Real.sin u|) ≤ |c n| * (↑n * (↑n + 1)) * dt
  have:0≤dt:=(abs_nonneg _).trans d
  grw [mule,Real.abs_sin_le_one,Real.abs_sin_le_one,Real.abs_sin_sub_sin_le,Real.abs_sin_sub_sin_le,l,d]; /-> ⊢ |c n| * (↑n * (1 * dt + ↑n * dt * 1)) ≤ |c n| * (↑n * (↑n + 1)) * dt -/ linarith
def p0:Space:=!₂[-0.541,0.087,1.955]
lemma atb (z u) (h:‖z-p0‖≤u) (hu:u<2.3):‖z-p0‖^2*At z≤vb u := by
  have b (p:Space) (Z d:ℝ) (hz:0≤Z) (hd:2.3≤d) (e:d^2≤‖p-p0‖^2):Z/‖z-p‖≤Z/(d-u):=by
    have:=le_of_sq_le_sq e (norm_nonneg _)
    --> this : d ≤ ‖p - p0‖
    apply div_le_div_of_nonneg_left hz (by linarith)
    --> ⊢ d - u ≤ ‖z - p‖
    linarith [norm_sub_le_norm_sub_add_norm_sub p z p0,norm_sub_rev p z]
  have a:At z≤1/‖z-p0‖+(5/(2.362-u)+4/(2.993-u)+1/(3.91-u)+1/(4.052-u)):=by
    have b1:=b !₂[-0.135,-1.175,0] 5 2.362 (by simp) (by norm_num) (by simp [ns,p0,Fin.sum_univ_three]; /-> ⊢ 2.362 ^ 2 ≤ (-0.135 + 0.541) ^ 2 + (-1.175 - 87e-3) ^ 2 + 1.955 ^ 2 -/ norm_num)
    --> b1 : 5 / ‖z - !₂[-0.135, -1.175, 0]‖ ≤ 5 / (2.362 - u)
    have b2:=b !₂[0.226,2.221,0] 4 2.993 (by simp) (by norm_num) (by simp [ns,p0,Fin.sum_univ_three]; /-> ⊢ 2.993 ^ 2 ≤ (0.226 + 0.541) ^ 2 + (2.221 - 87e-3) ^ 2 + 1.955 ^ 2 -/ norm_num)
    --> b2 : 4 / ‖z - !₂[0.226, 2.221, 0]‖ ≤ 4 / (2.993 - u)
    have b3:=b !₂[-0.541,0.087,-1.955] 1 3.91 (by simp) (by norm_num) (by simp [ns,p0,Fin.sum_univ_three]; /-> ⊢ 3.91 ^ 2 ≤ (-1.955 - 1.955) ^ 2 -/ norm_num)
    --> b3 : 1 / ‖z - !₂[-0.541, 87e-3, -1.955]‖ ≤ 1 / (3.91 - u)
    have b4:=b !₂[0.852,-3.178,0] 1 4.052 (by simp) (by norm_num) (by simp [ns,p0,Fin.sum_univ_three]; /-> ⊢ 4.052 ^ 2 ≤ (0.852 + 0.541) ^ 2 + (-3.178 - 87e-3) ^ 2 + 1.955 ^ 2 -/ norm_num)
    --> b4 : 1 / ‖z - !₂[0.852, -3.178, 0]‖ ≤ 1 / (4.052 - u)
    simp only [At,nuclei,p0,List.map,List.sum_cons,List.sum_nil]; /-> ⊢ 5 / ‖z - !₂[-0.135, -1.175, 0]‖ + (4 / ‖z - !₂[0.226, 2.221, 0]‖ + (1 / ‖z - !₂[-0.541, 87e-3, -1.955]‖ + (1 / ‖z - !₂[-0.541, 87e-3, 1.955]‖ + (1 / ‖z - !₂[0.852, -3.178, 0]‖ + 0)))) ≤ 1 / ‖z - !₂[-0.541, 87e-3, 1.955]‖ + … -/ linarith
  have e:‖z-p0‖^2*(1/‖z-p0‖)=‖z-p0‖:=by simp [sq]
  grw [a]; rw [mul_add,e]; unfold vb
  --> ⊢ ‖z - p0‖ + ‖z - p0‖ ^ 2 * (5 / (2.362 - u) + 4 / (2.993 - u) + 1 / (3.91 - u) + 1 / (4.052 - u)) ≤ u + u ^ 2 * (5 / (2.362 - u) + 4 / (2.993 - u) + 1 / (3.91 - u) + 1 / (4.052 - u))
  refine add_le_add h (mul_le_mul_of_nonneg_right (by gcongr) ?_)
  --> ⊢ 0 ≤ 5 / (2.362 - u) + 4 / (2.993 - u) + 1 / (3.91 - u) + 1 / (4.052 - u)
  repeat' apply add_nonneg
  --> ⊢ 0 ≤ 5 / (2.362 - u)
  all_goals apply div_nonneg <;> linarith
def GG (s:ℝ):=P0 cq s^2+par 0
def bb (s:ℝ):=2*P0 ch s-P0 cq s*(-2*s*P1 cq s)
lemma vm {s t:ℝ} (h:vv (s^2)≤vv (t^2)):t^2≤ s^2:=by
  unfold vv at h; rw [div_le_div_iff₀ (by positivity) (by positivity)] at h; /-> h : (1 - 2 * s ^ 2) * (1 + 2 * t ^ 2) ≤ (1 - 2 * t ^ 2) * (1 + 2 * s ^ 2) -/ linarith
lemma cell (F:Facts) (z:Space):∃k<16000,0≤aa k ∧ gl k≤GG (‖z-p0‖^2) ∧ (aa k=0 ∨ ‖z-p0‖≤ru k) ∧ 1+bb (‖z-p0‖^2)^2/(2*GG (‖z-p0‖^2))+(GG (‖z-p0‖^2)-par 1)*(‖z-p0‖^2*At z)≤P0 ch (‖z-p0‖^2)+2*‖z-p0‖^2*P1 ch (‖z-p0‖^2)+‖z-p0‖^2*ww k := by
  obtain ⟨⟨ep,_⟩,F1,_,F2,_⟩:=F
  --> ep : 0 < par 0;  right✝¹ : 0 < par 1 ∧ par 2 ^ 2 + 11 * par 3 + 12683 * par 1 + 1e-3 < 42.7047
  --> F1 : ∀ k < 16000, 0 ≤ aa k ∧ 0 ≤ ww k ∧ (rl k = 0 ∨ Real.cos (↑k * 200 * dt) ≤ vv (rl k ^ 2)) ∧ (aa k = 0 ∨ ru k < 2.3) ∧ (2.3 ≤ ru k ∨ 0 ≤ ru k ∧ vv (ru k ^ 2) ≤ Real.cos ((↑k + 1) * 200 * dt))
  --> left✝ : ∀ k < 16000, ∀ l < 16000, 2 * aa k * aa l * (ru k + ru l) ≤ gl k + gl l
  --> F2 : ∀ j < 3200000, gl (j / 200) ≤ glo j ∧ (ru (j / 200) < 2.3 ∨ gup j ≤ 0) ∧ 1 + bup j ^ 2 / (2 * glo j) + max (gup j) 0 * vb (ru (j / 200)) ≤ th j - e3 - tj j - e4 + rl (j / 200) ^ 2 * ww (j / 200)
  --> right✝ : True
  have ab:=atb z
  --> ab : ∀ (u : ℝ), ‖z - p0‖ ≤ u → u < 2.3 → ‖z - p0‖ ^ 2 * At z ≤ vb u
  generalize ‖z-p0‖=r at *
  --> r : ℝ;  ab : ∀ (u : ℝ), r ≤ u → u < 2.3 → r ^ 2 * At z ≤ vb u
  --> ⊢ ∃ k < 16000, 0 ≤ aa k ∧ gl k ≤ GG (r ^ 2) ∧ (aa k = 0 ∨ r ≤ ru k) ∧ 1 + bb (r ^ 2) ^ 2 / (2 * GG (r ^ 2)) + (GG (r ^ 2) - par 1) * (r ^ 2 * At z) ≤ P0 ch (r ^ 2) + 2 * r ^ 2 * P1 ch (r ^ 2) + r ^ 2 * ww k
  have v1:-1<vv (r^2):=by unfold vv; rw [lt_div_iff₀ (by positivity)]; /-> ⊢ -1 * (1 + 2 * r ^ 2) < 1 - 2 * r ^ 2 -/ linarith
  have v2:vv (r^2)≤1:=by unfold vv; rw [div_le_iff₀ (by positivity)]; /-> ⊢ 1 - 2 * r ^ 2 ≤ 1 * (1 + 2 * r ^ 2) -/ linarith [sq_nonneg r]
  obtain ⟨t,t0,t1,ct⟩:∃t,0≤t ∧ t<Real.pi ∧ Real.cos t=vv (r^2):=⟨_,Real.arccos_nonneg _,Real.arccos_lt_pi.2 v1,Real.cos_arccos v1.le v2⟩
  have de:dt=Real.pi/3200000:=rfl
  have d0:0<dt:=by linarith
  obtain ⟨j,j0,j1⟩:∃j:ℕ,j*dt≤t ∧ t<(j+1)*dt:=⟨⌊t/dt⌋₊,(le_div_iff₀ d0).1 (Nat.floor_le (by positivity)),(div_lt_iff₀ d0).1 (Nat.lt_floor_add_one _)⟩
  have jl:j<3200000:=by exact_mod_cast (show (j:ℝ)<3200000 by nlinarith)
  have d:|t-j*dt|≤dt:=abs_le.2 ⟨by linarith,by linarith⟩
  obtain ⟨q,p⟩:|P0 cq (r^2)-tq j|≤e1 ∧ |-2*r^2*P1 cq (r^2)-tp j|≤e2:=enc cq _ t _ (sq_nonneg r) ct d
  obtain ⟨h,w⟩:|P0 ch (r^2)-th j|≤e3 ∧ |-2*r^2*P1 ch (r^2)-tj j|≤e4:=enc ch _ t _ (sq_nonneg r) ct d
  obtain ⟨f1,f2,f3⟩:=F2 j jl
  --> f1 : gl (j / 200) ≤ glo j;  f2 : ru (j / 200) < 2.3 ∨ gup j ≤ 0
  --> f3 : 1 + bup j ^ 2 / (2 * glo j) + max (gup j) 0 * vb (ru (j / 200)) ≤ th j - e3 - tj j - e4 + rl (j / 200) ^ 2 * ww (j / 200)
  generalize hk:j/200=k at *
  --> k : ℕ;  hk : j / 200 = k;  f1 : gl k ≤ glo j;  f2 : ru k < 2.3 ∨ gup j ≤ 0
  --> f3 : 1 + bup j ^ 2 / (2 * glo j) + max (gup j) 0 * vb (ru k) ≤ th j - e3 - tj j - e4 + rl k ^ 2 * ww k
  have kl:k<16000:=by omega
  obtain ⟨a0,w0,lo,az,up⟩:=F1 k kl
  --> a0 : 0 ≤ aa k;  w0 : 0 ≤ ww k;  lo : rl k = 0 ∨ Real.cos (↑k * 200 * dt) ≤ vv (rl k ^ 2)
  --> az : aa k = 0 ∨ ru k < 2.3
  --> up : 2.3 ≤ ru k ∨ 0 ≤ ru k ∧ vv (ru k ^ 2) ≤ Real.cos ((↑k + 1) * 200 * dt)
  clear F1 F2
  have k0:(k:ℝ)*200≤j:=by clear *-hk; norm_cast; subst hk; /-> ⊢ j / 200 * 200 ≤ j -/ first | exact Nat.div_mul_le_self _ _ | (rw [mul_comm]; exact Nat.lt_mul_div_succ _ (by simp))
  have k1:(j:ℝ)+1≤(k+1)*200:=by clear *-hk; norm_cast; subst hk; /-> ⊢ j + 1 ≤ (j / 200 + 1) * 200 -/ first | exact Nat.div_mul_le_self _ _ | (rw [mul_comm]; exact Nat.lt_mul_div_succ _ (by simp))
  have k2:(k:ℝ)+1≤16000:=by exact_mod_cast kl
  have L:rl k^2≤r^2:=by
    rcases lo with a|a
    --> a : rl k = 0
    · simp [a,sq_nonneg]
    --> a : Real.cos (↑k * 200 * dt) ≤ vv (rl k ^ 2)
    exact vm (le_trans (ct ▸ Real.cos_le_cos_of_nonneg_of_le_pi (by positivity) t1.le (by grw [k0,j0])) a)
  have U (u:ru k<2.3):r≤ru k:=by
    obtain ⟨a,b⟩:=up.resolve_left u.not_ge
    --> a : 0 ≤ ru k;  b : vv (ru k ^ 2) ≤ Real.cos ((↑k + 1) * 200 * dt)
    exact le_of_sq_le_sq (vm (b.trans (ct ▸ Real.cos_le_cos_of_nonneg_of_le_pi t0 (by grw [k2]; linarith) (by grw [←k1]; exact j1.le)))) a
  have qa:=abs_le.1 ((abs_abs_sub_abs_le_abs_sub _ _).trans q)
  --> qa : -e1 ≤ |P0 cq (r ^ 2)| - |tq j| ∧ |P0 cq (r ^ 2)| - |tq j| ≤ e1
  have g0:0<glo j:=by unfold glo; /-> ⊢ 0 < max (|tq j| - e1) 0 ^ 2 + par 0 -/ positivity
  have g1:glo j≤GG (r^2):=by unfold glo GG; rw [←sq_abs (P0 _ _)]; gcongr; /-> ⊢ max (|tq j| - e1) 0 ≤ |P0 cq (r ^ 2)| -/ exact max_le (by linarith [qa.1]) (abs_nonneg _)
  have g2:GG (r^2)-par 1≤gup j:=by unfold gup GG; rw [←sq_abs (P0 _ _)]; gcongr; /-> ⊢ |P0 cq (r ^ 2)| ≤ |tq j| + e1 -/ linarith [qa.2]
  have b:|bb (r^2)|≤bup j:=by
    have pa:|-2*r^2*P1 cq (r^2)|≤|tp j|+e2:=by linarith [(abs_sub_abs_le_abs_sub _ _).trans p]
    have e0:0≤e1:=(abs_nonneg _).trans q
    have m:|P0 cq (r^2)*(-2*r^2*P1 cq (r^2))-tq j*tp j|≤|tq j| * e2+e1*(|tp j|+e2):=by grw [mule,p,q,pa]
    unfold bb bup; rw [abs_le] at m h ⊢
    --> h : -e3 ≤ P0 ch (r ^ 2) - th j ∧ P0 ch (r ^ 2) - th j ≤ e3
    --> m : -(|tq j| * e2 + e1 * (|tp j| + e2)) ≤ … ∧ P0 cq (r ^ 2) * (-2 * r ^ 2 * P1 cq (r ^ 2)) - tq j * tp j ≤ |tq j| * e2 + e1 * (|tp j| + e2)
    --> ⊢ -(|2 * th j - tq j * tp j| + 2 * e3 + |tq j| * e2 + e1 * (|tp j| + e2)) ≤ 2 * P0 ch (r ^ 2) - P0 cq (r ^ 2) * (-2 * r ^ 2 * P1 cq (r ^ 2)) ∧ 2 * P0 ch (r ^ 2) - P0 cq (r ^ 2) * (-2 * r ^ 2 * P1 cq (r ^ 2)) ≤ |2 * th j - tq j * tp j| + 2 * e3 + |tq j| * e2 + e1 * (|tp j| + e2)
    constructor <;> linarith [m.1,m.2,h.1,h.2,le_abs_self (2*th j-tq j*tp j),neg_abs_le (2*th j-tq j*tp j)]
  have b2:bb (r^2)^2/(2*GG (r^2))≤bup j^2/(2*glo j):=by rw [←sq_abs (bb _)]; /-> ⊢ |bb (r ^ 2)| ^ 2 / (2 * GG (r ^ 2)) ≤ bup j ^ 2 / (2 * glo j) -/ gcongr
  have n:=mul_nonneg (sq_nonneg r) (At0 z)
  --> n : 0 ≤ r ^ 2 * At z
  have v:(GG (r^2)-par 1)*(r^2*At z)≤ max (gup j) 0*vb (ru k):=by
    rcases f2 with a|a
    --> a : ru k < 2.3
    · exact mul_le_mul (g2.trans (le_max_left _ _)) (ab _ (U a) a) n (le_max_right _ _)
    --> a : gup j ≤ 0
    rw [max_eq_right a,zero_mul]; /-> ⊢ (GG (r ^ 2) - par 1) * (r ^ 2 * At z) ≤ 0 -/ exact mul_nonpos_of_nonpos_of_nonneg (g2.trans a) n
  exact ⟨k,kl,a0,f1.trans g1,az.imp_right U,by linarith [mul_le_mul_of_nonneg_right L w0,(abs_le.1 h).1,(abs_le.1 w).2]⟩
def Gz (z:Space):=GG (‖z-p0‖^2)
lemma gp (F:Facts) (z):0<Gz z:=add_pos_of_nonneg_of_pos (sq_nonneg _) F.1.1
def G1 (s:ℝ):=2*P0 cq s*P1 cq s
def SS (x:X):=∑i,Gz (x i)
lemma gs (i):ContDiff ℝ (⊤:ℕ∞) fun x:X=>Gz (x i):=((ps cq i p0).pow 2).add contDiff_const
lemma ss:ContDiff ℝ (⊤:ℕ∞) SS:=ContDiff.sum fun i _=>gs i
lemma ds (i k x):D SS i k x=2*G1 (‖x i-p0‖^2)*(x i-p0) k:=by
  have a:=HasDerivAt.fun_sum (u:=.univ) fun j _=>(((pd cq _ (sq_nonneg ‖(x+(0:ℝ)•bv i k) j-p0‖)).comp 0 (ls i j k p0 x)).pow 2).add_const (par 0)
  --> a : HasDerivAt (fun y => ∑ i_1, (((P0 cq ∘ fun t => ‖(x + t • bv i k) i_1 - p0‖ ^ 2) ^ 2) y + par 0)) (∑ i_1, ↑2 * (P0 cq ∘ fun t => ‖(x + t • bv i k) i_1 - p0‖ ^ 2) 0 ^ (2 - 1) * (P1 cq (‖(x + 0 • bv i k) i_1 - p0‖ ^ 2) * if i_1 = i then 2 * (x i - p0).ofLp k else 0)) 0
  refine ((line (ss.differentiable (by simp)) i k x).unique a).trans ?_
  --> ⊢ ∑ i_1, ↑2 * (P0 cq ∘ fun t => ‖(x + t • bv i k) i_1 - p0‖ ^ 2) 0 ^ (2 - 1) * (P1 cq (‖(x + 0 • bv i k) i_1 - p0‖ ^ 2) * if i_1 = i then 2 * (x i - p0).ofLp k else 0) = …
  simp [G1]; /-> ⊢ 2 * P0 cq (‖x i - p0‖ ^ 2) * (P1 cq (‖x i - p0‖ ^ 2) * (2 * ((x i).ofLp k - p0.ofLp k))) = 2 * (2 * P0 cq (‖x i - p0‖ ^ 2) * P1 cq (‖x i - p0‖ ^ 2)) * ((x i).ofLp k - p0.ofLp k) -/ ring
lemma bd {u:ℝ→ℝ} (c:Continuous u):∃M,∀r:ℝ,|u (vv (r^2))|≤M:=by
  obtain ⟨M,h⟩:=(isCompact_Icc (a:=(-1:ℝ)) (b:=1)).exists_bound_of_continuousOn c.continuousOn
  --> M : ℝ;  h : ∀ x ∈ Set.Icc (-1) 1, ‖u x‖ ≤ M
  refine ⟨M,fun r=>h _ ⟨(le_div_iff₀ (by positivity)).2 ?_,(div_le_iff₀ (by positivity)).2 ?_⟩⟩ <;> linarith [sq_nonneg r]
lemma pairs (F:Facts) (x:X) (n:∀i j,j≠i→x i≠x j) (k:Fin 11→ℕ) (l:∀i,k i<16000) (a:∀i,0≤aa (k i)) (g:∀i,gl (k i)≤Gz (x i)) (r:∀i,aa (k i)=0 ∨ ‖x i-p0‖≤ru (k i)):∑i,ww (k i)≤par 2^2+11*par 3+∑i,Gz (x i)*Re i x:=by
  have p (i j):2*(aa (k i)*aa (k j))≤Gz (x i)*(1/‖x i-x j‖)+Gz (x j)*(1/‖x j-x i‖)+(if j=i then 2*aa (k i)^2 else 0):=by
    by_cases e:j=i
    --> e : j = i
    · simp [e,sq]
    --> e : ¬j = i
    have:=gp F (x i); have:=gp F (x j)
    --> this✝ : 0 < Gz (x i);  this : 0 < Gz (x j)
    rw [if_neg e,add_zero,norm_sub_rev (x j),←add_mul,mul_one_div,le_div_iff₀ (norm_pos_iff.2 (sub_ne_zero.2 (n i j e)))]
    --> ⊢ 2 * (aa (k i) * aa (k j)) * ‖x i - x j‖ ≤ Gz (x i) + Gz (x j)
    rcases r i with u|u
    --> u : aa (k i) = 0
    · rw [u]; /-> ⊢ 2 * (0 * aa (k j)) * ‖x i - x j‖ ≤ Gz (x i) + Gz (x j) -/ linarith
    --> u : ‖x i - p0‖ ≤ ru (k i)
    rcases r j with v|v
    --> v : aa (k j) = 0
    · rw [v]; /-> ⊢ 2 * (aa (k i) * 0) * ‖x i - x j‖ ≤ Gz (x i) + Gz (x j) -/ linarith
    --> v : ‖x j - p0‖ ≤ ru (k j)
    have d:‖x i-x j‖≤ru (k i)+ru (k j):=by linarith [norm_sub_le_norm_sub_add_norm_sub (x i) p0 (x j),norm_sub_rev p0 (x j)]
    linarith [mul_le_mul_of_nonneg_left d (mul_nonneg (a i) (a j)),F.2.2.1 _ (l i) _ (l j),g i,g j]
  have s:=Finset.sum_le_sum (s:=.univ) fun i _=>Finset.sum_le_sum (s:=.univ) fun j _=>p i j
  --> s : ∑ i, ∑ i_1, 2 * (aa (k i) * aa (k i_1)) ≤ ∑ i, ∑ i_1, (Gz (x i) * (1 / ‖x i - x i_1‖) + Gz (x i_1) * (1 / ‖x i_1 - x i‖) + if i_1 = i then 2 * aa (k i) ^ 2 else 0)
  simp only [Finset.sum_add_distrib] at s
  --> s : … ≤ ∑ x_1, ∑ x_2, Gz (x x_1) * (1 / ‖x x_1 - x x_2‖) + ∑ x_1, ∑ x_2, Gz (x x_2) * (1 / ‖x x_2 - x x_1‖) + ∑ x, ∑ x_1, if x_1 = x then 2 * aa (k x) ^ 2 else 0
  rw [Finset.sum_comm (f:=fun i j=>Gz (x j)*(1/‖x j-x i‖))] at s
  --> s : … ≤ … + ∑ y, ∑ x_1, Gz (x y) * (1 / ‖x y - x x_1‖) + …
  simp only [Finset.sum_ite_eq',Finset.mem_univ,if_true,←Finset.mul_sum,←Finset.sum_mul] at s
  --> s : 2 * ((∑ i, aa (k i)) * ∑ i, aa (k i)) ≤ ∑ x_1, Gz (x x_1) * ∑ i, 1 / ‖x x_1 - x i‖ + ∑ x_1, Gz (x x_1) * ∑ i, 1 / ‖x x_1 - x i‖ + 2 * ∑ i, aa (k i) ^ 2
  simp only [ww,Re,Finset.sum_add_distrib,Finset.sum_sub_distrib,←Finset.mul_sum,show ∑i:Fin 11,par 3=11*par 3 by simp]
  --> ⊢ 11 * par 3 + 2 * par 2 * ∑ i, aa (k i) - ∑ x, aa (k x) ^ 2 ≤ par 2 ^ 2 + 11 * par 3 + ∑ i, Gz (x i) * ∑ j, 1 / ‖x i - x j‖
  linarith [sq_nonneg (par 2-∑i,aa (k i))]
lemma upper (F:Facts):∃e>0,∀f,Mo.IsState f→∫x,en f x≤e→mean (fun x=>∑i,1/‖x i-p0‖^2) f≤par 2^2+11*par 3+12683*par 1+0.001:=by
  obtain ⟨M,hM⟩:=bd (u:=fun v=>PP cq v^2+par 0) (by unfold PP; /-> ⊢ Continuous fun v => (∑ n ∈ Finset.range deg, cq n * Polynomial.eval v (Polynomial.Chebyshev.T ℝ ↑n)) ^ 2 + par 0 -/ fun_prop)
  --> M : ℝ;  hM : ∀ (r : ℝ), |PP cq (vv (r ^ 2)) ^ 2 + par 0| ≤ M
  obtain ⟨N,hN⟩:=bd (u:=fun v=>(16*PP cq v*PD cq v)^2) (by unfold PP PD; /-> ⊢ Continuous fun v => ((16 * ∑ n ∈ Finset.range deg, cq n * Polynomial.eval v (Polynomial.Chebyshev.T ℝ ↑n)) * ∑ n ∈ Finset.range deg, cq n * Polynomial.eval v (Polynomial.derivative (Polynomial.Chebyshev.T ℝ ↑n))) ^ 2 -/ fun_prop)
  --> N : ℝ;  hN : ∀ (r : ℝ), |(16 * PP cq (vv (r ^ 2)) * PD cq (vv (r ^ 2))) ^ 2| ≤ N
  have gm (z):|Gz z|≤M:=hM _
  obtain ⟨e,e0,e1,H⟩:=stat ss (fun a b x=>Equiv.sum_comp (Equiv.swap a b) fun i=>Gz (x i)) (∑i:Fin 11,M) N (fun x=>(Finset.abs_sum_le_sum_abs _ _).trans (Finset.sum_le_sum fun i _=>gm _)) (fun i x=>by
    --> i : Fin 11;  x : X  ⊢ K SS i x ≤ N
    simp only [K,ds,mul_pow,←Finset.mul_sum,←ns]
    --> ⊢ 2 ^ 2 * G1 (‖x i - p0‖ ^ 2) ^ 2 * ‖x i - p0‖ ^ 2 ≤ N
    generalize ‖x i-p0‖=r
    --> r : ℝ  ⊢ 2 ^ 2 * G1 (r ^ 2) ^ 2 * r ^ 2 ≤ N
    have a:r^2/(1+2*r^2)^4≤1:=(div_le_one (by positivity)).2 (le_trans (by linarith [sq_nonneg r]) (le_self_pow₀ (by linarith [sq_nonneg r]) (by simp)))
    refine le_trans (le_of_eq ?_) ((mul_le_of_le_one_right (sq_nonneg _) a).trans ((le_abs_self _).trans (hN r)))
    --> ⊢ 2 ^ 2 * G1 (r ^ 2) ^ 2 * r ^ 2 = (16 * PP cq (vv (r ^ 2)) * PD cq (vv (r ^ 2))) ^ 2 * (r ^ 2 / (1 + 2 * r ^ 2) ^ 4)
    unfold G1 P0 P1; field_simp; /-> ⊢ 2 ^ 4 * r ^ 2 * PP cq (vv (r ^ 2)) ^ 2 * PD cq (vv (r ^ 2)) ^ 2 * 4 ^ 2 = r ^ 2 * PP cq (vv (r ^ 2)) ^ 2 * PD cq (vv (r ^ 2)) ^ 2 * 16 ^ 2 -/ ring)
  --> e : ℝ;  e0 : e > 0;  e1 : e ≤ 1
  --> H : ∀ (f : (Fin 11 → Space) → ℝ), Mo.IsState f → ∫ (x : X), en f x ≤ e → ∃ a, HI (BB SS f) a ∧ a ≤ 1e-3
  refine ⟨e,e0,fun f h he=>?_⟩
  --> f : (Fin 11 → Space) → ℝ;  h : Mo.IsState f;  he : ∫ (x : X), en f x ≤ e
  obtain ⟨b,B,bl⟩:=H f h he
  --> b : ℝ;  B : HI (BB SS f) b;  bl : b ≤ 1e-3
  have t:=te h
  --> t : Te f
  have I (i):Integrable fun x=>Gz (x i)*rest f i x:=(t.rs i).1.bdd_mul (gs i).continuous.aestronglyMeasurable (.of_forall fun x=>gm _)
  have A:=his .univ fun i=>hi (t.ri i p0 2 (by simp))
  --> A : HI (fun x => ∑ i, 1 / ‖x i - p0‖ ^ 2 * f x ^ 2) (∑ i, ∫ (x : X), 1 / ‖x i - p0‖ ^ 2 * f x ^ 2)
  have R:=(B.add ((nn h).mul (par 2^2+11*par 3))).add (his .univ fun i=>(((hi (t.ai i)).mul (par 1)).sub (hi (I i))).add (rad2 t i p0 _ _ (ps ch i p0) (pc ch i p0) (pd ch)))
  --> R : HI (fun x => BB SS f x + (par 2 ^ 2 + 11 * par 3) * f x ^ 2 + ∑ i, (par 1 * (At (x i) * f x ^ 2) - Gz (x i) * rest f i x + 1 / ‖x i - p0‖ ^ 2 * (2 * P0 ch (‖x i - p0‖ ^ 2) * f x * Rr f i p0 x + (P0 ch (‖x i - p0‖ ^ 2) + 2 * ‖x i - p0‖ ^ 2 * P1 ch (‖x i - p0‖ ^ 2)) * f x ^ 2))) (b + (par 2 ^ 2 + 11 * par 3) * 1 + ∑ i, (((par 1 * ∫ (x : X), At (x i) * f x ^ 2) - ∫ (x : X), Gz (x i) * rest f i x) + 0))
  have ae:∀ᵐx:X,∀i j,j≠i→x i≠x j:=by simp only [ae_all_iff]; /-> ⊢ ∀ (i i_1 : Fin 11), i_1 ≠ i → ∀ᵐ (a : X), a i ≠ a i_1 -/ exact fun i j n=>ane i (fun x=>x j) (by fun_prop) (ind n)
  have L:=integral_mono_ae A.1 R.1 (by
    --> ⊢ (fun x => ∑ i, 1 / ‖x i - p0‖ ^ 2 * f x ^ 2) ≤ᵐ[volume] fun x => BB SS f x + (par 2 ^ 2 + 11 * par 3) * f x ^ 2 + ∑ i, (par 1 * (At (x i) * f x ^ 2) - Gz (x i) * rest f i x + 1 / ‖x i - p0‖ ^ 2 * (2 * P0 ch (‖x i - p0‖ ^ 2) * f x * Rr f i p0 x + (P0 ch (‖x i - p0‖ ^ 2) + 2 * ‖x i - p0‖ ^ 2 * P1 ch (‖x i - p0‖ ^ 2)) * f x ^ 2))
    filter_upwards [ae,ae_all_iff.2 fun i=>ane i (fun _=>p0) continuous_const (by simp)] with x n m
    --> x : X;  n : ∀ (i j : Fin 11), j ≠ i → x i ≠ x j;  m : ∀ (i : Fin 11), x i ≠ p0
    --> ⊢ ∑ i, 1 / ‖x i - p0‖ ^ 2 * f x ^ 2 ≤ …
    choose k l a g r w using fun i=>cell F (x i)
    --> k : Fin 11 → ℕ;  l : ∀ (i : Fin 11), k i < 16000;  a : ∀ (i : Fin 11), 0 ≤ aa (k i)
    --> g : ∀ (i : Fin 11), gl (k i) ≤ GG (‖x i - p0‖ ^ 2)
    --> r : ∀ (i : Fin 11), aa (k i) = 0 ∨ ‖x i - p0‖ ≤ ru (k i)
    --> w : ∀ (i : Fin 11), 1 + bb (‖x i - p0‖ ^ 2) ^ 2 / (2 * GG (‖x i - p0‖ ^ 2)) + (GG (‖x i - p0‖ ^ 2) - par 1) * (‖x i - p0‖ ^ 2 * At (x i)) ≤ P0 ch (‖x i - p0‖ ^ 2) + 2 * ‖x i - p0‖ ^ 2 * P1 ch (‖x i - p0‖ ^ 2) + ‖x i - p0‖ ^ 2 * ww (k i)
    have P:=mul_le_mul_of_nonneg_right (pairs F x n k l a g r) (sq_nonneg (f x))
    --> P : (∑ i, ww (k i)) * f x ^ 2 ≤ (par 2 ^ 2 + 11 * par 3 + ∑ i, Gz (x i) * Re i x) * f x ^ 2
    have Q (i):1/‖x i-p0‖^2*f x^2≤Gz (x i)*en f x+f x/2*(∑k,D SS i k x*D f i k x)+(ww (k i)-Gz (x i)*Re i x)*f x^2+(par 1*(At (x i)*f x^2)-Gz (x i)*rest f i x+1/‖x i-p0‖^2*(2*P0 ch (‖x i-p0‖^2)*f x*Rr f i p0 x+(P0 ch (‖x i-p0‖^2)+2*‖x i-p0‖^2*P1 ch (‖x i-p0‖^2))*f x^2)):=by
      have u:=sqr f i p0 x _ (bb (‖x i-p0‖^2)) (gp F (x i))
      --> u : 0 ≤ Gz (x i) / 2 * K f i x + 1 / ‖x i - p0‖ ^ 2 * (bb (‖x i - p0‖ ^ 2) * f x * Rr f i p0 x + bb (‖x i - p0‖ ^ 2) ^ 2 / (2 * Gz (x i)) * f x ^ 2)
      have v:=mul_nonneg (sub_nonneg.2 (w i)) (show 0≤f x^2/‖x i-p0‖^2 by positivity)
      --> v : 0 ≤ (P0 ch (‖x i - p0‖ ^ 2) + 2 * ‖x i - p0‖ ^ 2 * P1 ch (‖x i - p0‖ ^ 2) + ‖x i - p0‖ ^ 2 * ww (k i) - (1 + bb (‖x i - p0‖ ^ 2) ^ 2 / (2 * GG (‖x i - p0‖ ^ 2)) + (GG (‖x i - p0‖ ^ 2) - par 1) * (‖x i - p0‖ ^ 2 * At (x i)))) * (f x ^ 2 / ‖x i - p0‖ ^ 2)
      have d:∑k,D SS i k x*D f i k x=2*G1 (‖x i-p0‖^2)*Rr f i p0 x:=by simp only [ds,Rr,Finset.mul_sum,mul_assoc]
      have z:‖x i-p0‖≠0:=by simpa [sub_eq_zero] using m i
      refine sub_nonneg.1 ((add_nonneg u v).trans_eq ?_)
      rw [d]; unfold Gz rest
      generalize bb (‖x i-p0‖^2)^2/(2*GG (‖x i-p0‖^2))=W
      --> W : ℝ  ⊢ (long)
      unfold bb G1; field_simp; ring
    have S:=Finset.sum_le_sum (s:=.univ) fun i _=>Q i
    --> S : ∑ i, 1 / ‖x i - p0‖ ^ 2 * f x ^ 2 ≤ ∑ i, (Gz (x i) * en f x + f x / 2 * ∑ k, D SS i k x * D f i k x + (ww (k i) - Gz (x i) * Re i x) * f x ^ 2 + (par 1 * (At (x i) * f x ^ 2) - Gz (x i) * rest f i x + 1 / ‖x i - p0‖ ^ 2 * (2 * P0 ch (‖x i - p0‖ ^ 2) * f x * Rr f i p0 x + (P0 ch (‖x i - p0‖ ^ 2) + 2 * ‖x i - p0‖ ^ 2 * P1 ch (‖x i - p0‖ ^ 2)) * f x ^ 2)))
    rw [BB,show SS x=∑i,Gz (x i) from rfl]
    --> ⊢ ∑ i, 1 / ‖x i - p0‖ ^ 2 * f x ^ 2 ≤ (∑ i, Gz (x i)) * en f x + f x / 2 * ∑ i, ∑ k, D SS i k x * D f i k x + (par 2 ^ 2 + 11 * par 3) * f x ^ 2 + …
    simp only [Finset.sum_add_distrib,Finset.sum_sub_distrib,←Finset.sum_mul,←Finset.mul_sum] at S ⊢
    --> S : (∑ i, 1 / ‖x i - p0‖ ^ 2) * f x ^ 2 ≤ (∑ i, Gz (x i)) * en f x + f x / 2 * ∑ i, ∑ k, D SS i k x * D f i k x + (∑ x, ww (k x) - ∑ x_1, Gz (x x_1) * Re x_1 x) * f x ^ 2 + (par 1 * ((∑ i, At (x i)) * f x ^ 2) - ∑ x_1, Gz (x x_1) * rest f x_1 x + ∑ x_1, 1 / ‖x x_1 - p0‖ ^ 2 * (2 * P0 ch (‖x x_1 - p0‖ ^ 2) * f x * Rr f x_1 p0 x + (P0 ch (‖x x_1 - p0‖ ^ 2) + 2 * ‖x x_1 - p0‖ ^ 2 * P1 ch (‖x x_1 - p0‖ ^ 2)) * f x ^ 2))
    --> ⊢ (∑ i, 1 / ‖x i - p0‖ ^ 2) * f x ^ 2 ≤ … + (par 1 * ((∑ i, At (x i)) * f x ^ 2) - ∑ x_1, Gz (x x_1) * rest f x_1 x + ∑ x_1, 1 / ‖x x_1 - p0‖ ^ 2 * (2 * P0 ch (‖x x_1 - p0‖ ^ 2) * f x * Rr f x_1 p0 x + (P0 ch (‖x x_1 - p0‖ ^ 2) + 2 * ‖x x_1 - p0‖ ^ 2 * P1 ch (‖x x_1 - p0‖ ^ 2)) * f x ^ 2))
    linarith only [S,P])
  --> L : ∫ (x : X), ∑ i, 1 / ‖x i - p0‖ ^ 2 * f x ^ 2 ≤ ∫ (x : X), BB SS f x + (par 2 ^ 2 + 11 * par 3) * f x ^ 2 + ∑ i, (par 1 * (At (x i) * f x ^ 2) - Gz (x i) * rest f i x + 1 / ‖x i - p0‖ ^ 2 * (2 * P0 ch (‖x i - p0‖ ^ 2) * f x * Rr f i p0 x + (P0 ch (‖x i - p0‖ ^ 2) + 2 * ‖x i - p0‖ ^ 2 * P1 ch (‖x i - p0‖ ^ 2)) * f x ^ 2))
  rw [R.2] at L
  --> L : … ≤ b + (par 2 ^ 2 + 11 * par 3) * 1 + ∑ i, (((par 1 * ∫ (x : X), At (x i) * f x ^ 2) - ∫ (x : X), Gz (x i) * rest f i x) + 0)
  have S:∑i,(par 1*(∫x,At (x i)*f x^2)-(∫x,Gz (x i)*rest f i x)+0)≤11*(par 1*1153):=(Finset.sum_le_sum (g:=fun _=>par 1*1153) fun i _=>by linarith [ion t h.2.2.1 i Gz (fun z=>(gp F z).le) (I i),mul_le_mul_of_nonneg_left (apr h (he.trans e1) i).2 F.1.2.1.le]).trans (by simp)
  simp only [mean,Finset.sum_mul]; /-> ⊢ ∫ (x : Fin 11 → Space), ∑ i, 1 / ‖x i - p0‖ ^ 2 * f x ^ 2 ≤ par 2 ^ 2 + 11 * par 3 + 12683 * par 1 + 1e-3 -/ linarith
lemma fin (F:Facts) (u:ℝ) (u0:0<u) (hu:par 2^2+11*par 3+12683*par 1+0.001<u):Claim 0 ∧ ¬Claim u:=by
  constructor
  --> ⊢ Claim 0
  · exact Real.sSup_nonneg' ⟨0,⟨1,one_pos,fun f _ _=>by unfold mean; positivity⟩,le_rfl⟩
  --> ⊢ ¬Claim u
  unfold Claim quantity Particles.groundValue
  --> ⊢ ¬u ≤ sSup {a | ∃ ε > 0, ∀ (ψ : (Fin 11 → Space) → ℝ), (molecule 11 6 nuclei).IsState ψ → (molecule 11 6 nuclei).energy ψ ≤ (molecule 11 6 nuclei).groundEnergy + ε → a ≤ mean (fun x => ∑ i, 1 / ‖x i - !₂[-0.541, 87e-3, 1.955]‖ ^ 2) ψ}
  rw [not_le]
  --> ⊢ sSup {a | ∃ ε > 0, ∀ (ψ : (Fin 11 → Space) → ℝ), (molecule 11 6 nuclei).IsState ψ → (molecule 11 6 nuclei).energy ψ ≤ (molecule 11 6 nuclei).groundEnergy + ε → a ≤ mean (fun x => ∑ i, 1 / ‖x i - !₂[-0.541, 87e-3, 1.955]‖ ^ 2) ψ} < u
  by_cases n:∃f,(molecule 11 6 nuclei).IsState f
  --> n : ∃ f, (molecule 11 6 nuclei).IsState f
  · obtain ⟨e,e0,H⟩:=upper F
    --> e : ℝ;  e0 : e > 0
    --> H : ∀ (f : (Fin 11 → Space) → ℝ), Mo.IsState f → ∫ (x : X), en f x ≤ e → mean (fun x => ∑ i, 1 / ‖x i - p0‖ ^ 2) f ≤ par 2 ^ 2 + 11 * par 3 + 12683 * par 1 + 1e-3
    refine lt_of_le_of_lt (Real.sSup_le ?_ (le_max_left _ _)) (max_lt u0 hu)
    --> ⊢ ∀ x ∈ …, x ≤ max 0 (par 2 ^ 2 + 11 * par 3 + 12683 * par 1 + 1e-3)
    rintro a ⟨d,d0,h⟩
    --> a d : ℝ;  d0 : d > 0
    --> h : ∀ (ψ : (Fin 11 → Space) → ℝ), (molecule 11 6 nuclei).IsState ψ → (molecule 11 6 nuclei).energy ψ ≤ (molecule 11 6 nuclei).groundEnergy + d → a ≤ mean (fun x => ∑ i, 1 / ‖x i - !₂[-0.541, 87e-3, 1.955]‖ ^ 2) ψ
    --> ⊢ a ≤ max 0 (par 2 ^ 2 + 11 * par 3 + 12683 * par 1 + 1e-3)
    obtain ⟨_,⟨f,s,rfl⟩,l⟩:=Real.lt_sInf_add_pos (Set.Nonempty.image Mo.energy (s:={f|Mo.IsState f}) n) (lt_min e0 d0)
    --> f : (Fin 11 → Space) → ℝ;  s : f ∈ {f | Mo.IsState f}
    --> l : Mo.energy f < sInf (Mo.energy '' {f | Mo.IsState f}) + min e d
    change Mo.energy f<Mo.groundEnergy+_ at l
    --> l : Mo.energy f < Mo.groundEnergy + min e d
    exact le_max_of_le_right ((h f s (show Mo.energy f≤Mo.groundEnergy+d by linarith [min_le_right e d])).trans (H f s (by linarith [ene s,min_le_left e d])))
  --> n : ¬∃ f, (molecule 11 6 nuclei).IsState f
  · rw [not_exists] at n
    --> n : ∀ (x : (Fin 11 → Space) → ℝ), ¬(molecule 11 6 nuclei).IsState x
    have:∃e:ℝ,0<e:=⟨1,one_pos⟩
    simpa [n,this] using u0
theorem main : Facts → Claim (0) ∧ ¬Claim (42.7047) :=
  fun F=>fin F _ (by norm_num) F.1.2.2
```
